# Positron affinity of BeLi₂H₂: bounds proved in Lean

## Problem

I want rigorous lower and upper bounds on the amount, in hartree, by which adding a positron reduces the lowest energy of the cluster BeLi₂H₂. The lowest energy is the infimum of the spectrum, whether or not the particles stay together. The nuclei are fixed. The Hamiltonian is the nonrelativistic Coulomb one for point charges, with no other interaction. Energies include the repulsion of the fixed nuclei. The Lean file below gives their positions in bohr, and the masses in electron masses. Any total spin is allowed: the file shares identical particles evenly among their spin projections, which loses no energy level.

## Result

The exact value is between 0.0 and 30.4172.

## The claim in Lean 4

```lean
import Mathlib

open MeasureTheory

abbrev Space := EuclideanSpace ℝ (Fin 3)

/-- `N` quantum particles: their masses, their potential energy, and a condition on their wave function. -/
structure Particles (N : ℕ) where
  mass : Fin N → ℝ
  potential : (Fin N → Space) → ℝ
  Allowed : ((Fin N → Space) → ℝ) → Prop

def Particles.IsState {N : ℕ} (S : Particles N) (ψ : (Fin N → Space) → ℝ) : Prop :=
  ContDiff ℝ (⊤ : ℕ∞) ψ ∧ HasCompactSupport ψ ∧ S.Allowed ψ ∧ ∫ x, ψ x ^ 2 = 1

noncomputable def kinetic {N : ℕ} (mass : Fin N → ℝ) (ψ : (Fin N → Space) → ℝ)
    (x : Fin N → Space) : ℝ :=
  ∑ i, ∑ k, fderiv ℝ ψ x (Pi.single i (EuclideanSpace.single k 1)) ^ 2 / (2 * mass i)

noncomputable def Particles.energy {N : ℕ} (S : Particles N) (ψ : (Fin N → Space) → ℝ) : ℝ :=
  ∫ x, (kinetic S.mass ψ x + S.potential x * ψ x ^ 2)

noncomputable def Particles.groundEnergy {N : ℕ} (S : Particles N) : ℝ :=
  sInf (S.energy '' {ψ | S.IsState ψ})

/-- The Pauli principle for electrons, of which the first `up` have spin up and the rest spin down. -/
def Pauli {N : ℕ} (up : ℕ) (ψ : (Fin N → Space) → ℝ) : Prop :=
  ∀ i j : Fin N, i ≠ j → (i.val < up ↔ j.val < up) → ∀ x, ψ (x ∘ Equiv.swap i j) = -ψ x

/-- The Coulomb energy of electrons at `x`, among nuclei given as (charge, position). -/
noncomputable def coulomb {N : ℕ} (nuclei : List (ℝ × Space)) (x : Fin N → Space) : ℝ :=
  ∑ i, ((∑ j ∈ Finset.Iio i, 1 / ‖x i - x j‖) - (nuclei.map fun n => n.1 / ‖x i - n.2‖).sum)

/-- The Coulomb repulsion of the nuclei, with each pair counted once. -/
noncomputable def nuclearRepulsion : List (ℝ × Space) → ℝ
  | [] => 0
  | n :: rest => (rest.map fun m => n.1 * m.1 / ‖n.2 - m.2‖).sum + nuclearRepulsion rest

/-- `N` electrons, `up` of them with spin up, among fixed nuclei. -/
noncomputable def molecule (N up : ℕ) (nuclei : List (ℝ × Space)) : Particles N where
  mass _ := 1
  potential x := coulomb nuclei x + nuclearRepulsion nuclei
  Allowed := Pauli up

/-- The same particles, with a further condition on their wave function. -/
def Particles.restrict {N : ℕ} (S : Particles N) (P : ((Fin N → Space) → ℝ) → Prop) : Particles N :=
  { S with Allowed := fun ψ => S.Allowed ψ ∧ P ψ }

/-- The same particles, with `V` added to their potential energy. -/
def Particles.perturb {N : ℕ} (S : Particles N) (V : (Fin N → Space) → ℝ) : Particles N :=
  { S with potential := fun x => S.potential x + V x }

/-- The energy levels, by the min-max principle. They are counted from 0, with multiplicity. -/
noncomputable def Particles.level {N : ℕ} (S : Particles N) (k : ℕ) : ℝ :=
  sInf {E | ∃ ψ : Fin (k + 1) → (Fin N → Space) → ℝ, ∀ c : Fin (k + 1) → ℝ, ∑ a, c a ^ 2 = 1 →
    S.IsState (∑ a, c a • ψ a) ∧ S.energy (∑ a, c a • ψ a) ≤ E}

noncomputable def mean {N : ℕ} (f ψ : (Fin N → Space) → ℝ) : ℝ :=
  ∫ x, f x * ψ x ^ 2

/-- The value of `A` in the ground state, or its least value if there are several: the lower limit of
`A ψ` as the energy of `ψ` tends to the lowest. -/
noncomputable def Particles.groundValue {N : ℕ} (S : Particles N) (A : ((Fin N → Space) → ℝ) → ℝ) : ℝ :=
  sSup {a | ∃ ε > 0, ∀ ψ, S.IsState ψ → S.energy ψ ≤ S.groundEnergy + ε → a ≤ A ψ}

/-- Moving point charges, among any fixed nuclei. Particles with the same label are identical and have
the same spin projection. They are bosons if that label is in `bosons`, and otherwise fermions. -/
noncomputable def moving (N : ℕ) (mass charge : Fin N → ℝ) (label : Fin N → ℕ) (bosons : List ℕ)
    (fixed : List (ℝ × Space)) : Particles N where
  mass := mass
  potential x := (∑ i, ((∑ j ∈ Finset.Iio i, charge i * charge j / ‖x i - x j‖) +
    (fixed.map fun n => charge i * n.1 / ‖x i - n.2‖).sum)) + nuclearRepulsion fixed
  Allowed ψ := ∀ i j, i ≠ j → label i = label j →
    ∀ x, ψ (x ∘ Equiv.swap i j) = if label i ∈ bosons then ψ x else -ψ x

noncomputable def nuclei : List (ℝ × Space) :=
  [(4, !₂[0, 0, -1.468]), (3, !₂[2.898, 0, 1.754]), (3, !₂[-2.898, 0, 1.754]),
   (1, !₂[2.465, 0, -2.326]), (1, !₂[-2.465, 0, -2.326])]

noncomputable def particles : Particles 13 :=
  moving 13
    (mass := ![1, 1, 1, 1, 1, 1, 1, 1, 1, 1, 1, 1, 1])
    (charge := ![-1, -1, -1, -1, -1, -1, -1, -1, -1, -1, -1, -1, 1])
    (label := ![0, 0, 0, 0, 0, 0, 1, 1, 1, 1, 1, 1, 2])
    (bosons := []) (fixed := nuclei)

noncomputable def quantity : ℝ :=
  (molecule 12 6 nuclei).groundEnergy - particles.groundEnergy

def Claim (bound : ℝ) : Prop :=
  bound ≤ quantity
```

## Numerical facts

These assertions were checked in ball arithmetic. The proof assumes them, as the proposition `Facts` about exact real numbers, with their definitions in the namespace `Numerics`. A body of `...` stands for an array in the certificate.

```python
def c(a: Nat, k: Nat) -> Real: ...
def u(i: Nat, k: Nat) -> Real: ...
def w(i: Nat) -> Real: ...
def t() -> Real: ...
n = 16384
def Z(a: Nat) -> Real:
    return 4 if a == 0 else 3 if a < 3 else 1
def R(a: Nat) -> Nat:
    return 6144 if a < 3 else 4096
def px(a: Nat) -> Real:
    return 0 if a == 0 else 2.898 if a == 1 else -2.898 if a == 2 else 2.465 if a == 3 else -2.465
def pz(a: Nat) -> Real:
    return -1.468 if a == 0 else 1.754 if a < 3 else -2.326
def D(a: Nat, b: Nat) -> Real:
    return sqrt((px(a)-px(b))**2+(pz(a)-pz(b))**2)
@table(n+2)
def X(i: Nat) -> Real:
    return real(i)/4096
@table(6,n+1)
def A(a: Nat, i: Nat) -> Real:
    return sum(c(a,k)*X(k+1) if k < i else 0 for k in range(n))
@table(6,n+1)
def B(a: Nat, i: Nat) -> Real:
    return sum(0 if k < i else c(a,k) for k in range(n))
@table(6,n+1)
def lo(a: Nat, i: Nat) -> Real:
    return Z(a)-A(a,i)-B(a,i)*X(i+1)
@table(6,n+1)
def up(a: Nat, i: Nat) -> Real:
    return Z(a)-A(a,i)-B(a,i)*X(i)
def H(a: Nat, i: Nat) -> Real:
    return (0 if i == 0 else max(A(a,i)/X(i),A(a,i)/X(i+1)))+1.5*B(a,i)+up(a,i)**2/2
@table(n+1)
def HH(i: Nat) -> Real:
    return H(5,i)+sum(u(i,k)*u(i,k) for k in range(4))/2
def mm(i: Nat, j: Nat) -> Real:
    return abs(1/min(max(w(i)*w(j),abs(X(i)-X(j))),X(i+1)+X(j+1)))
def PP(i: Nat, j: Nat, m: Real) -> Real:
    k = t()*m**3/2
    return max(up(5,i)*up(5,j)+k*max(X(i+1)-X(j),X(j+1)-X(i))**2,k*(X(i+1)+X(j+1))**2-lo(5,i)*lo(5,j))-1.5*t()*m
def P(i: Nat, j: Nat) -> Real:
    return PP(i,j,mm(i,j)) if i < n and j < n else 0
e1 = 10.46347
e2 = 12.81332
assert 0 < t() and t() < 0.1402001
assert all(A(a,0) == 0 and A(a,n) == Z(a) and B(a,n) == 0 for a in range(6))
assert all(0 <= B(a,i) and 0 <= lo(a,i) for a in range(6) for i in range(n+1))
assert all(i < R(a) or (A(a,i) == Z(a) and B(a,i) == 0) for a in range(5) for i in range(n+1))
assert all(b == a or X(R(a))+X(R(b)) <= D(a,b) for a in range(5) for b in range(5))
assert sum(Z(a)/X(R(a)) for a in range(5)) <= e1
assert all(sum(H(a,i) if b == a else Z(b)/(D(a,b)-X(i+1)) for b in range(5)) <= e1 for a in range(5) for i in range(R(a)))
assert all(6*(HH(i)+HH(j))+66*(P(i,j)+sum(u(i,k)*u(j,k) for k in range(4))) <= e2 for i in range(n+1) for j in range(n+1))
```

The certificate's arrays, by value or by size: c: 6 × 16384; u: 16385 × 4; w: 16385; t = 0.1402.

## Proof

Comments that start with `-->` or `/->` are Lean's own output: what is new in the first goal and its hypotheses before the next tactic, apart from very long entries. In them, … is a subterm that hasn't changed since that goal or hypothesis was last shown.

```lean
noncomputable section
open Finset Filter
abbrev Cf (n : ℕ) := Fin n → Space
def ee (k : Fin 3) : Space := EuclideanSpace.single k 1
section
variable {E : Type} [NormedAddCommGroup E] [NormedSpace ℝ E]
structure Test (f : E → ℝ) : Prop where
  s : ContDiff ℝ (⊤:ℕ∞) f
  k : HasCompactSupport f
lemma Test.d {f : E → ℝ} (h : Test f) (x) : HasFDerivAt f (fderiv ℝ f x) x :=
  (h.s.differentiable (by simp) x).hasFDerivAt
lemma Test.c {f : E → ℝ} (h : Test f) (v) : Continuous fun x => fderiv ℝ f x v :=
  (h.s.continuous_fderiv (by simp)).clm_apply continuous_const
lemma ksq {f : E → ℝ} (h : HasCompactSupport f) : HasCompactSupport fun x => f x^2 :=
  h.comp_left (g:=fun x:ℝ=>x^2) (by simp)
variable [FiniteDimensional ℝ E] [MeasureSpace E] [BorelSpace E] [(volume : Measure E).IsAddHaarMeasure] {f : E → ℝ}
lemma Test.i (h : Test f) : Integrable fun x => f x^2 :=
  (h.s.continuous.pow 2).integrable_of_hasCompactSupport (ksq h.k)
lemma Test.j (h : Test f) (v) : Integrable fun x => fderiv ℝ f x v^2 :=
  ((h.c v).pow 2).integrable_of_hasCompactSupport (ksq (h.k.fderiv_apply ℝ v))
structure Co (l : E → Space) (J : Space → E) : Prop where
  c : Continuous l
  j : Continuous J
  e : ∀ x y, l (x+J y)=l x+y
variable {l : E → Space} {J : Space → E}
lemma Co.ae (h : Co l J) (r : ℝ) : ∀ᵐ x, ‖l x‖ ≠ r := by
  have c := h.c
  --> c : Continuous l
  have a : ∀ᵐ y : Space, ‖y‖ ≠ r := by
    simpa [ae_iff,Metric.sphere] using Measure.addHaar_sphere volume (0:Space) r
  have b : ∀ᵐ x:E, ∀ᵐ y:Space, ‖l x+y‖ ≠ r := .of_forall fun x =>
    (measurePreserving_add_left volume (l x)).quasiMeasurePreserving.ae a
  obtain ⟨y,hy⟩ := ((Measure.ae_ae_comm (p:=fun x y=>‖l x+y‖≠r) (isOpen_ne_fun (f:=fun p:E×Space=>‖l p.1+p.2‖) (g:=fun _=>r) (by fun_prop) (by fun_prop)).measurableSet).1 b).exists
  --> y : Space;  hy : ∀ᵐ (x : E), ‖l x + y‖ ≠ r
  simpa [h.e] using (measurePreserving_add_right volume (J (-y))).quasiMeasurePreserving.ae hy
lemma Co.i (h : Co l J) (t : Test f) : Integrable fun x => ‖l x‖⁻¹*f x^2 := by
  have c := h.c
  --> c : Continuous l
  have j := h.j
  --> j : Continuous J
  have fc := t.s.continuous
  --> fc : Continuous f
  have L : LocallyIntegrable fun y:Space => ‖y‖⁻¹ :=
    locallyIntegrable_of_norm_le_rpow (C:=1) (α:=1) (by simp) (by simp) (by simp [Real.rpow_neg_one]) (Measurable.aestronglyMeasurable (by fun_prop))
  let B := Metric.closedBall (0:Space) 1
  let K := (fun p:E×Space => p.1-J p.2) '' (tsupport f ×ˢ B)
  have k : IsCompact K := (IsCompact.prod t.k (isCompact_closedBall _ _)).image (by fun_prop)
  have k2 := IsCompact.image t.k c
  --> k2 : IsCompact (l '' tsupport f)
  obtain ⟨C,hC⟩ := (ksq t.k).exists_bound_of_continuous (by fun_prop)
  --> C : ℝ;  hC : ∀ (x : E), ‖f x ^ 2‖ ≤ C
  have C0 := (norm_nonneg _).trans (hC 0)
  --> C0 : 0 ≤ C
  have a := (L.integrableOn_isCompact k2).integrable_indicator k2.measurableSet
  --> a : Integrable ((l '' tsupport f).indicator fun y => ‖y‖⁻¹) volume
  have b := ((locallyIntegrable_const (μ:=volume) C).integrableOn_isCompact k).integrable_indicator k.measurableSet
  --> b : Integrable (K.indicator fun x => C) volume
  have m := (MeasurePreserving.id (volume:Measure E)).skew_product (g:=fun x y=>l x+y) (by fun_prop) (.of_forall fun x => map_add_left_eq_self volume (l x))
  --> m : MeasurePreserving (fun p => (id p.1, l p.1 + p.2)) (volume.prod volume) (volume.prod volume)
  have i := m.integrable_comp_of_integrable (b.mul_prod a)
  --> i : Integrable ((fun z => K.indicator (fun x => C) z.1 * (l '' tsupport f).indicator (fun y => ‖y‖⁻¹) z.2) ∘ fun p => (id p.1, l p.1 + p.2)) (volume.prod volume)
  have z : Integrable (fun p:E×Space => ‖l (p.1+J p.2)‖⁻¹*f (p.1+J p.2)^2) (volume.prod (volume.restrict B)) := by
    rw [←Measure.restrict_univ (μ:=(volume:Measure E)),Measure.prod_restrict]
    --> ⊢ Integrable … ((volume.prod volume).restrict (Set.univ ×ˢ B))
    refine i.restrict.mono' (Measurable.aestronglyMeasurable (by fun_prop)) ?_
    --> ⊢ ∀ᵐ (a : E × Space) ∂(volume.prod volume).restrict (Set.univ ×ˢ B), ‖‖l (a.1 + J a.2)‖⁻¹ * f (a.1 + J a.2) ^ 2‖ ≤ ((fun z => K.indicator (fun x => C) z.1 * (l '' tsupport f).indicator (fun y => ‖y‖⁻¹) z.2) ∘ fun p => (id p.1, l p.1 + p.2)) a
    filter_upwards [ae_restrict_mem (MeasurableSet.univ.prod measurableSet_closedBall)] with p hp
    --> p : E × Space;  hp : p ∈ Set.univ ×ˢ B  ⊢ ‖‖l (p.1 + J p.2)‖⁻¹ * f (p.1 + J p.2) ^ 2‖ ≤ … p
    dsimp
    --> ⊢ |…| ≤ K.indicator (fun x => C) p.1 * (l '' tsupport f).indicator (fun y => ‖y‖⁻¹) (l p.1 + p.2)
    by_cases q : p.1+J p.2 ∈ tsupport f
    --> q : p.1 + J p.2 ∈ tsupport f
    · rw [Set.indicator_of_mem (show p.1∈K from ⟨(_,p.2),⟨q,hp.2⟩,by simp⟩),←h.e,Set.indicator_of_mem (Set.mem_image_of_mem l q),abs_of_nonneg (by positivity),mul_comm]
      --> ⊢ f (p.1 + J p.2) ^ 2 * ‖l (p.1 + J p.2)‖⁻¹ ≤ C * ‖l (p.1 + J p.2)‖⁻¹
      gcongr; /-> ⊢ f (p.1 + J p.2) ^ 2 ≤ C -/ simpa using hC _
    --> q : p.1 + J p.2 ∉ tsupport f
    · simp [image_eq_zero_of_notMem_tsupport q]
      --> ⊢ 0 ≤ K.indicator (fun x => C) p.1 * (l '' tsupport f).indicator (fun y => ‖y‖⁻¹) (l p.1 + p.2)
      unfold Set.indicator; /-> ⊢ 0 ≤ (if p.1 ∈ K then (fun x => C) p.1 else 0) * if l p.1 + p.2 ∈ l '' tsupport f then (fun y => ‖y‖⁻¹) (l p.1 + p.2) else 0 -/ split_ifs <;> positivity
  haveI : (MeasureTheory.ae (volume.restrict B)).NeBot := ae_restrict_neBot.2 (Metric.measure_closedBall_pos _ _ one_pos).ne'
  obtain ⟨y,hy⟩ := z.prod_left_ae.exists
  --> y : Space
  --> hy : Integrable (fun x => ‖l ((x, y).1 + J (x, y).2)‖⁻¹ * f ((x, y).1 + J (x, y).2) ^ 2) volume
  simpa using hy.comp_sub_right (J y)
def Z0 (f : E → ℝ) := Integrable f ∧ ∫ x,f x=0
lemma Z0.sum {n} {f : Fin n → E → ℝ} (h : ∀ i,Z0 (f i)) : Z0 fun x=>∑ i,f i x :=
  ⟨integrable_finset_sum _ fun i _=>(h i).1,by rw [integral_finset_sum _ fun i _=>(h i).1]; /-> ⊢ ∑ i, ∫ (a : E), f i a = 0 -/ exact sum_eq_zero fun i _=>(h i).2⟩
lemma ibp (t : Test f) (v:E) {p d b:E→ℝ} {C:ℝ} (m:Measurable p) (hb:∀ x,‖p x‖≤C) (md:Measurable d)
    (i:Integrable fun x=>b x*f x^2) (L:∀ᵐ x,∀ s:ℝ,|p (x+s•v)-p x|≤b x* |s|)
    (D:∀ᵐ x,HasDerivAt (fun s:ℝ=>p (x+s•v)) (d x) 0) :
    Z0 fun x=>d x*f x^2+p x*(2*f x*fderiv ℝ f x v) := by
  have fc := t.s.continuous
  --> fc : Continuous f
  have dc := t.c v
  --> dc : Continuous fun x => (fderiv ℝ f x) v
  have a := hasFDerivAt_integral_of_dominated_loc_of_lip' (𝕜:=ℝ) (μ:=volume) (x₀:=(0:ℝ)) (F:=fun s x=>p (x+s•v)*f x^2)
    (F':=fun x=>(d x*f x^2)•ContinuousLinearMap.id ℝ ℝ) univ_mem
    (fun _ _=>Measurable.aestronglyMeasurable (by fun_prop)) (by simpa using t.i.bdd_mul m.aestronglyMeasurable (.of_forall hb))
    (AEStronglyMeasurable.smul_const (Measurable.aestronglyMeasurable (by fun_prop)) _)
    (L.mono fun x h s _=>by simp [←sub_mul]; nlinarith [h s,sq_nonneg (f x)]) i
    (D.mono fun x h=>by rw [hasFDerivAt_iff_hasDerivAt]; /-> x : E;  h : HasDerivAt (fun s => p (x + s • v)) (d x) 0  ⊢ HasDerivAt (fun x_1 => p (x + x_1 • v) * f x ^ 2) (((d x * f x ^ 2) • ContinuousLinearMap.id ℝ ℝ) 1) 0 -/ simpa using h.mul_const (f x^2))
  --> a : Integrable (fun x => (d x * f x ^ 2) • ContinuousLinearMap.id ℝ ℝ) volume ∧ HasFDerivAt (fun x => ∫ (a : E), p (a + x • v) * f a ^ 2) (∫ (a : E), (d a * f a ^ 2) • ContinuousLinearMap.id ℝ ℝ) 0
  have a1 : Integrable fun x=>d x*f x^2 := by simpa using a.1.apply_continuousLinearMap 1
  have a2 := a.2.hasDerivAt
  --> a2 : HasDerivAt (fun x => ∫ (a : E), p (a + x • v) * f a ^ 2) ((∫ (a : E), (d a * f a ^ 2) • ContinuousLinearMap.id ℝ ℝ) 1) 0
  rw [ContinuousLinearMap.integral_apply a.1] at a2
  --> a2 : HasDerivAt … (∫ (x : E), ((d x * f x ^ 2) • ContinuousLinearMap.id ℝ ℝ) 1) 0
  let g := fun x=>2*f x*fderiv ℝ f x v
  have gc : Continuous g := (continuous_const.mul fc).mul dc
  have gk : HasCompactSupport g := (t.k.fderiv_apply ℝ v).mul_left
  obtain ⟨M,hM⟩ := gk.exists_bound_of_continuous gc
  --> M : ℝ;  hM : ∀ (x : E), ‖g x‖ ≤ M
  let K := (fun q:E×ℝ=>q.1+q.2•v) '' (tsupport g ×ˢ Metric.closedBall 0 1)
  have k : IsCompact K := (IsCompact.prod gk (isCompact_closedBall _ _)).image (by fun_prop)
  have c := hasDerivAt_integral_of_dominated_loc_of_deriv_le (μ:=volume) (F:=fun (s:ℝ) x=>p x*f (x-s•v)^2) (F':=fun s x=> -(p x*g (x-s•v)))
    (Metric.closedBall_mem_nhds (0:ℝ) one_pos) (.of_forall fun _=>Measurable.aestronglyMeasurable (by fun_prop))
    (by simpa using t.i.bdd_mul m.aestronglyMeasurable (.of_forall hb)) (Measurable.aestronglyMeasurable (by fun_prop))
    (.of_forall fun x s hs=>by
      --> x : E;  s : ℝ;  hs : s ∈ Metric.closedBall 0 1
      --> ⊢ ‖-(p x * g (x - s • v))‖ ≤ K.indicator (fun x => C * M) x
      by_cases q:x∈K
      --> q : x ∈ K
      · rw [Set.indicator_of_mem q,norm_neg]; /-> ⊢ ‖p x * g (x - s • v)‖ ≤ C * M -/ exact norm_mul_le_of_le (hb _) (hM _)
      --> q : x ∉ K
      · have : g (x-s•v)=0 := image_eq_zero_of_notMem_tsupport fun h=>q ⟨(_,s),⟨h,hs⟩,by simp⟩
        simp [this,q])
    (((locallyIntegrable_const (C*M)).integrableOn_isCompact k).integrable_indicator k.measurableSet)
    (.of_forall fun x s _=>by
      --> x : E;  s : ℝ;  x✝ : s ∈ Metric.closedBall 0 1
      --> ⊢ HasDerivAt (fun x_1 => p x * f (x - x_1 • v) ^ 2) (-(p x * g (x - s • v))) s
      refine ((((t.d _).comp_hasDerivAt s (((hasDerivAt_id s).smul_const v).const_sub x)).pow 2).const_mul (p x)).congr_deriv ?_
      --> ⊢ p x * (↑2 * (f ∘ fun x_1 => x - id x_1 • v) s ^ (2 - 1) * (fderiv ℝ f (x - id s • v)) (-(1 • v))) = -(p x * g (x - s • v))
      simp [g])
  --> c : Integrable (fun x => -(p x * g (x - 0 • v))) volume ∧ HasDerivAt (fun n => ∫ (a : E), p a * f (a - n • v) ^ 2) (∫ (a : E), -(p a * g (a - 0 • v))) 0
  have e (s:ℝ) : ∫ x,p (x+s•v)*f x^2=∫ x,p x*f (x-s•v)^2 := by
    simpa using integral_add_right_eq_self (μ:=volume) (fun x=>p x*f (x-s•v)^2) (s•v)
  simp only [e] at a2
  --> a2 : HasDerivAt (fun x => ∫ (x_1 : E), p x_1 * f (x_1 - x • v) ^ 2) … 0
  have u := a2.unique c.2
  --> u : ∫ (x : E), ((d x * f x ^ 2) • ContinuousLinearMap.id ℝ ℝ) 1 = ∫ (a : E), -(p a * g (a - 0 • v))
  have j : Integrable fun x=>p x*g x := (gc.integrable_of_hasCompactSupport gk).bdd_mul m.aestronglyMeasurable (.of_forall hb)
  refine ⟨a1.add j,(integral_add a1 j).trans ?_⟩
  --> ⊢ (∫ (a : E), d a * f a ^ 2) + ∫ (a : E), p a * g a = 0
  simp [integral_neg] at u
  --> u : ∫ (x : E), d x * f x ^ 2 = -∫ (a : E), p a * g a
  linarith
lemma un (y:Space) (k) : |y k/‖y‖|≤1 := by
  rw [abs_div,abs_norm]; exact div_le_one_of_le₀ (PiLp.norm_apply_le y k) (norm_nonneg _)
lemma radial (h:Co l J) (hJ:∀ (s:ℝ) y,s•J y=J (s•y)) (t:Test f) {g d:ℝ→ℝ} {C L:ℝ}
    (m:Measurable g) (md:Measurable d) (b:∀ r,0≤r→|g r|≤C) (L0:0≤L) (li:∀ r s,|g r-g s|≤L* |r-s|)
    (D:∀ᵐ x,HasDerivAt g (d ‖l x‖) ‖l x‖) (k) :
    Z0 fun x=>(g ‖l x‖/‖l x‖+(d ‖l x‖-g ‖l x‖/‖l x‖)*(l x k/‖l x‖)^2)*f x^2+g ‖l x‖*(l x k/‖l x‖)*(2*f x*fderiv ℝ f x (J (ee k))) := by
  have c := h.c
  --> c : Continuous l
  apply ibp t _ (C:=C*1) (b:=fun x=>L+2*C*‖l x‖⁻¹) (by fun_prop) (fun x=>norm_mul_le_of_le (b _ (norm_nonneg _)) (un _ _)) (by fun_prop)
  --> ⊢ Integrable (fun x => (L + 2 * C * ‖l x‖⁻¹) * f x ^ 2) volume
  · exact ((t.i.const_mul L).add ((h.i t).const_mul (2*C))).congr (.of_forall fun x=>by simp;/-> x : E  ⊢ L * f x ^ 2 + 2 * C * (‖l x‖⁻¹ * f x ^ 2) = (L + 2 * C * ‖l x‖⁻¹) * f x ^ 2 -/ ring)
  --> ⊢ ∀ᵐ (x : E), ∀ (s : ℝ), |g ‖l (x + s • J (ee k))‖ * ((l (x + s • J (ee k))).ofLp k / ‖l (x + s • J (ee k))‖) - g ‖l x‖ * ((l x).ofLp k / ‖l x‖)| ≤ (L + 2 * C * ‖l x‖⁻¹) * |s|
  · filter_upwards [h.ae 0] with x hx s
    --> x : E;  hx : ‖l x‖ ≠ 0;  s : ℝ
    rw [hJ,h.e]
    --> ⊢ |g ‖l x + s • ee k‖ * ((l x + s • ee k).ofLp k / ‖l x + s • ee k‖) - g ‖l x‖ * ((l x).ofLp k / ‖l x‖)| ≤ (L + 2 * C * ‖l x‖⁻¹) * |s|
    generalize l x=y at *
    --> y : Space;  hx : ‖y‖ ≠ 0
    --> ⊢ |g ‖y + s • ee k‖ * ((y + s • ee k).ofLp k / ‖y + s • ee k‖) - g ‖y‖ * (y.ofLp k / ‖y‖)| ≤ (L + 2 * C * ‖y‖⁻¹) * |s|
    have n : |‖y+s•ee k‖-‖y‖|≤|s| := by simpa [norm_smul,ee] using abs_norm_sub_norm_le (y+s•ee k) y
    have e : (y+s•ee k) k=y k+s := by simp [ee]
    generalize y+s•ee k=z at *
    --> z : Space;  n : |‖z‖ - ‖y‖| ≤ |s|;  e : z.ofLp k = y.ofLp k + s
    --> ⊢ |g ‖z‖ * (z.ofLp k / ‖z‖) - g ‖y‖ * (y.ofLp k / ‖y‖)| ≤ (L + 2 * C * ‖y‖⁻¹) * |s|
    have w : z k/‖z‖*‖z‖=z k := by by_cases q:z=0 <;> simp [q]
    have u := un z k
    --> u : |z.ofLp k / ‖z‖| ≤ 1
    generalize z k/‖z‖=a at *
    --> a : ℝ;  w : a * ‖z‖ = z.ofLp k;  u : |a| ≤ 1
    --> ⊢ |g ‖z‖ * a - g ‖y‖ * (y.ofLp k / ‖y‖)| ≤ (L + 2 * C * ‖y‖⁻¹) * |s|
    have : g ‖z‖*a-g ‖y‖*(y k/‖y‖)=(g ‖z‖-g ‖y‖)*a+g ‖y‖*(s-a*(‖z‖-‖y‖))*‖y‖⁻¹ := by
      rw [show y k=a*‖z‖-s by linarith]; field_simp; /-> ⊢ g ‖z‖ * a * ‖y‖ - g ‖y‖ * (a * ‖z‖ - s) = a * ‖y‖ * (g ‖z‖ - g ‖y‖) + g ‖y‖ * (s - a * (‖z‖ - ‖y‖)) -/ ring
    rw [this,←Real.norm_eq_abs]
    --> ⊢ ‖(g ‖z‖ - g ‖y‖) * a + g ‖y‖ * (s - a * (‖z‖ - ‖y‖)) * ‖y‖⁻¹‖ ≤ (L + 2 * C * ‖y‖⁻¹) * |s|
    refine (norm_add_le_of_le (norm_mul_le_of_le ((li _ _).trans (mul_le_mul_of_nonneg_left n L0)) u) (norm_mul_le_of_le (norm_mul_le_of_le (b _ (norm_nonneg _)) (norm_sub_le_of_le le_rfl (norm_mul_le_of_le u n))) le_rfl)).trans ?_
    --> ⊢ L * |s| * 1 + C * (‖s‖ + 1 * |s|) * ‖‖y‖⁻¹‖ ≤ (L + 2 * C * ‖y‖⁻¹) * |s|
    simp; /-> ⊢ L * |s| + C * (|s| + |s|) * ‖y‖⁻¹ ≤ (L + 2 * C * ‖y‖⁻¹) * |s| -/ linarith
  --> ⊢ ∀ᵐ (x : E), HasDerivAt (fun s => g ‖l (x + s • J (ee k))‖ * ((l (x + s • J (ee k))).ofLp k / ‖l (x + s • J (ee k))‖)) … 0
  · filter_upwards [h.ae 0,D] with x hx dx
    --> x : E;  hx : ‖l x‖ ≠ 0;  dx : HasDerivAt g (d ‖l x‖) ‖l x‖
    simp only [hJ,h.e]
    --> ⊢ HasDerivAt (fun s => g ‖l x + s • ee k‖ * ((l x + s • ee k).ofLp k / ‖l x + s • ee k‖)) … 0
    generalize l x=y at *
    --> y : Space;  hx : ‖y‖ ≠ 0;  dx : HasDerivAt g (d ‖y‖) ‖y‖
    --> ⊢ HasDerivAt (fun s => g ‖y + s • ee k‖ * ((y + s • ee k).ofLp k / ‖y + s • ee k‖)) (g ‖y‖ / ‖y‖ + (d ‖y‖ - g ‖y‖ / ‖y‖) * (y.ofLp k / ‖y‖) ^ 2) 0
    have n : HasDerivAt (fun s:ℝ=>‖y+s•ee k‖) (y k/‖y‖) 0 := by
      have := (((hasDerivAt_id (0:ℝ)).smul_const (ee k)).const_add y).norm_sq.sqrt (by simpa using hx)
      --> this : HasDerivAt (fun y_1 => √(‖y + id y_1 • ee k‖ ^ 2)) (2 * inner ℝ (y + id 0 • ee k) (1 • ee k) / (2 * √(‖y + id 0 • ee k‖ ^ 2))) 0
      simpa [ee,EuclideanSpace.inner_single_right,mul_div_mul_left] using this
    have e : HasDerivAt (fun s:ℝ=>(y+s•ee k) k) 1 0 := by simpa [ee] using (hasDerivAt_id' (0:ℝ)).const_add (y k)
    refine ((dx.comp_of_eq 0 n (by simp)).mul (e.div n (by simpa using hx))).congr_deriv ?_
    --> ⊢ d ‖y‖ * (y.ofLp k / ‖y‖) * ((fun s => (y + s • ee k).ofLp k) / fun s => ‖y + s • ee k‖) 0 + (g ∘ fun s => ‖y + s • ee k‖) 0 * ((1 * ‖y + 0 • ee k‖ - (y + 0 • ee k).ofLp k * (y.ofLp k / ‖y‖)) / ‖y + 0 • ee k‖ ^ 2) = g ‖y‖ / ‖y‖ + …
    simp; field_simp; /-> ⊢ d ‖y‖ * y.ofLp k ^ 2 * ‖y‖ + g ‖y‖ * (‖y‖ ^ 2 - y.ofLp k ^ 2) = ‖y‖ ^ 2 * g ‖y‖ + y.ofLp k ^ 2 * (d ‖y‖ * ‖y‖ - g ‖y‖) -/ ring
lemma Test.sc (t:Test f) (c:ℝ) {L:ℝ} (h:L≠0) : Test fun x=>c*f (L•x) :=
  ⟨contDiff_const.mul (t.s.comp (contDiff_const_smul L)),(t.k.comp_smul h).mul_left⟩
lemma Test.ds (t:Test f) (c L:ℝ) (x v) : fderiv ℝ (fun x=>c*f (L•x)) x v=c*L*fderiv ℝ f (L•x) v := by
  have : HasFDerivAt (fun x=>c*f (L•x)) _ x := ((t.d (L•x)).comp x ((hasFDerivAt_id x).const_smul L)).const_mul c
  --> this : HasFDerivAt (fun x => c * f (L • x)) (c • fderiv ℝ f (L • x) ∘SL (L • ContinuousLinearMap.id ℝ E)) x
  rw [this.fderiv]; /-> ⊢ (c • fderiv ℝ f (L • x) ∘SL (L • ContinuousLinearMap.id ℝ E)) v = c * L * (fderiv ℝ f (L • x)) v -/ simp [mul_assoc]
lemma Test.pos (t:Test f) {x} (h:f x≠0) : 0<∫ x,f x^2 :=
  (t.s.continuous.pow 2).integral_pos_of_hasCompactSupport_nonneg_nonzero (ksq t.k) (fun _=>sq_nonneg _) (pow_ne_zero 2 h)
lemma spread (p:0<∫ x,f x^2) {a b:E→ℝ} (ia:Integrable a) (ib:Integrable b) {ε:ℝ} (he:0<ε) :
    ∃ c L:ℝ,0<L ∧ L<1 ∧ (∫ x,(c*f (L•x))^2)=1 ∧ ∀ g:E→ℝ,Integrable g → (∀ x,g x≤c^2*(L^2*a (L•x)+L*b (L•x))) → ∫ x,g x≤ε := by
  have : ∀ᶠ L in nhds (0:ℝ),(L^2*(∫ x,a x)+L*∫ x,b x)/(∫ x,f x^2)<ε :=
    ContinuousAt.eventually_lt (by fun_prop) continuousAt_const (by simpa)
  obtain ⟨L,h,q,r⟩ := (this.and (gt_mem_nhds one_pos)).exists_gt
  --> L : ℝ;  h : 0 < L;  q : ((L ^ 2 * ∫ (x : E), a x) + L * ∫ (x : E), b x) / ∫ (x : E), f x ^ 2 < ε
  --> r : L < 1
  let c := √(L^Module.finrank ℝ E/∫ x,f x^2)
  have k (g:E→ℝ) : ∫ x,c^2*g (L•x)=(∫ x,g x)/∫ x,f x^2 := by
    rw [integral_const_mul,Measure.integral_comp_smul,Real.sq_sqrt (by positivity),abs_of_pos (by positivity),smul_eq_mul]; /-> ⊢ (L ^ Module.finrank ℝ E / ∫ (x : E), f x ^ 2) * ((L ^ Module.finrank ℝ E)⁻¹ * ∫ (x : E), g x) = … -/ field_simp
  refine ⟨c,L,h,r,?_,fun g i e=>?_⟩
  --> ⊢ ∫ (x : E), (c * f (L • x)) ^ 2 = 1
  · simp only [mul_pow]; /-> ⊢ ∫ (x : E), c ^ 2 * f (L • x) ^ 2 = 1 -/ rw [k fun x=>f x^2,div_self p.ne']
  --> g : E → ℝ;  i : Integrable g volume;  e : ∀ (x : E), g x ≤ c ^ 2 * (L ^ 2 * a (L • x) + L * b (L • x))
  refine (integral_mono i ((((ia.const_mul (L^2)).add (ib.const_mul L)).comp_smul h.ne').const_mul (c^2)) e).trans ?_
  --> ⊢ ∫ (x : E), c ^ 2 * ((fun x => L ^ 2 * a x) + fun x => L * b x) (L • x) ≤ ε
  rw [k,integral_add' (ia.const_mul _) (ib.const_mul _),integral_const_mul,integral_const_mul]; /-> ⊢ ((L ^ 2 * ∫ (a_1 : E), a a_1) + L * ∫ (a : E), b a) / ∫ (x : E), f x ^ 2 ≤ ε -/ exact q.le
end
lemma co1 {n} (i:Fin n) (p:Space) : Co (fun x:Cf n=>x i-p) (fun y=>Pi.single i y) :=
  ⟨by fun_prop,continuous_single (A:=fun _=>Space) i,by intros; simp; /-> x✝ : Cf n  ⊢ x✝ i + y✝ - p = x✝ i - p + y✝ -/ abel⟩
lemma co2 {n} {i j:Fin n} (h:j≠i) : Co (fun x:Cf n=>x i-x j) (fun y=>Pi.single i y) :=
  ⟨by fun_prop,(co1 i 0).j,by intros; simp [h]; /-> x✝ : Cf n;  y✝ : Space  ⊢ x✝ i + y✝ - x✝ j = x✝ i - x✝ j + y✝ -/ abel⟩
namespace Numerics
def ix (r:ℝ) := min ⌊r*4096⌋₊ n
lemma ixl (r) : ix r<n+1 := Nat.lt_succ_of_le (min_le_right _ _)
lemma X0 (i) : 0≤X i := by unfold X; /-> ⊢ 0 ≤ ↑i / 4096 -/ positivity
lemma Xp {i} (h:i≠0) : 0<X i := by unfold X; /-> ⊢ 0 < ↑i / 4096 -/ positivity
lemma ixe {r k} (h:k≠0) (hn:k≤n) : k≤ ix r ↔ X k≤r := by
  simp only [ix,le_min_iff,hn,and_true,Nat.le_floor_iff' h,X]; /-> ⊢ ↑k ≤ r * 4096 ↔ ↑k / 4096 ≤ r -/ constructor <;> intro <;> linarith
lemma xlo {r} (h:0≤r) : X (ix r)≤r := by
  by_cases q:ix r=0
  --> q : ix r = 0
  · simpa [q,X]
  --> q : ¬ix r = 0
  · exact (ixe q (min_le_right _ _)).1 le_rfl
lemma xhi {r} (h:ix r<n) : r≤X (ix r+1) := le_of_not_ge fun q=>by have := (ixe (Nat.succ_ne_zero _) h).2 q; /-> this : (ix r).succ ≤ ix r  ⊢ False -/ omega
def g (a) (r:ℝ) := Z a-∑ k∈range n,c a k*min r (X (k+1))
lemma ge (a r) : g a r=Z a-A a (ix r)-B a (ix r)*r := by
  rw [g,A,B,sub_sub,sum_mul,←sum_add_distrib,sub_right_inj]
  --> ⊢ ∑ k ∈ range n, c a k * min r (X (k + 1)) = ∑ x ∈ range n, ((if x < ix r then c a x * X (x + 1) else 0) + (if x < ix r then 0 else c a x) * r)
  refine sum_congr rfl fun k h=>?_
  --> k : ℕ;  h : k ∈ range n
  --> ⊢ c a k * min r (X (k + 1)) = (if k < ix r then c a k * X (k + 1) else 0) + (if k < ix r then 0 else c a k) * r
  have : k< ix r ↔ X (k+1)≤r := ixe (Nat.succ_ne_zero k) (mem_range.1 h)
  simp only [this]; split_ifs with q
  --> q : X (k + 1) ≤ r  ⊢ c a k * min r (X (k + 1)) = c a k * X (k + 1) + 0 * r
  · simp [q]
  --> q : ¬X (k + 1) ≤ r  ⊢ c a k * min r (X (k + 1)) = 0 + c a k * r
  · simp [le_of_not_ge q]
lemma gd (a r) (h:∀ k,r≠X k) : HasDerivAt (g a) (-B a (ix r)) r := by
  unfold g B
  --> ⊢ HasDerivAt (fun r => Z a - ∑ k ∈ range n, c a k * min r (X (k + 1))) (-∑ k ∈ range n, if k < ix r then 0 else c a k) r
  refine (HasDerivAt.fun_sum fun k hk=>?_).const_sub _
  --> k : ℕ;  hk : k ∈ range n
  --> ⊢ HasDerivAt (fun r => c a k * min r (X (k + 1))) (if k < ix r then 0 else c a k) r
  have : k< ix r ↔ X (k+1)≤r := ixe (Nat.succ_ne_zero k) (mem_range.1 hk)
  simp only [this]; split_ifs with q
  --> q : X (k + 1) ≤ r  ⊢ HasDerivAt (fun r => c a k * min r (X (k + 1))) 0 r
  · exact (hasDerivAt_const r (c a k*X (k+1))).congr_of_eventuallyEq ((lt_mem_nhds (q.lt_of_ne' (h _))).mono fun x h=>by simp [h.le])
  --> q : ¬X (k + 1) ≤ r  ⊢ HasDerivAt (fun r => c a k * min r (X (k + 1))) (c a k) r
  · exact (hasDerivAt_const_mul (c a k)).congr_of_eventuallyEq ((gt_mem_nhds (not_le.1 q)).mono fun x h=>by simp [h.le])
lemma gl (a r s) : |g a r-g a s|≤(∑ k∈range n,|c a k|)* |r-s| := by
  rw [g,g,sub_sub_sub_cancel_left,abs_sub_comm,←sum_sub_distrib,sum_mul]
  --> ⊢ |∑ x ∈ range n, (c a x * min r (X (x + 1)) - c a x * min s (X (x + 1)))| ≤ ∑ i ∈ range n, |c a i| * |r - s|
  refine (abs_sum_le_sum_abs _ _).trans (sum_le_sum fun k _=>?_)
  --> k : ℕ;  x✝ : k ∈ range n
  --> ⊢ |c a k * min r (X (k + 1)) - c a k * min s (X (k + 1))| ≤ |c a k| * |r - s|
  rw [←mul_sub,abs_mul]
  --> ⊢ |c a k| * |min r (X (k + 1)) - min s (X (k + 1))| ≤ |c a k| * |r - s|
  exact mul_le_mul_of_nonneg_left (by simpa using abs_min_sub_min_le_max r (X (k+1)) s (X (k+1))) (abs_nonneg _)
lemma Zp (a) : 0≤Z a := Nat.cast_nonneg _
lemma ixn {r} (h:¬ix r<n) : ix r=n := by have := ixl r; /-> this : ix r < n + 1 -/ omega
def hh (a r) := A a (ix r)/r+1.5*B a (ix r)+g a r^2/2
def V (a:ℕ) (y:Space) : Space := (g a ‖y‖/‖y‖)•y
def pt (a:ℕ) : Space := !₂[px a,0,pz a]
lemma Vn (a) {y:Space} (h:‖y‖≠0) : inner ℝ (V a y) (V a y)=g a ‖y‖^2 := by
  simp [V,norm_smul,h]
section
variable (F:Facts)
include F
lemma gz {a r} (ha:a<6) (h:¬ix r<n) : g a r=0 := by simp [ge,ixn h,(F.2.1 a ha).2]
lemma gb {a r} (ha:a<6) (h:0≤r) : 0≤lo a (ix r) ∧ lo a (ix r)≤g a r ∧ g a r≤up a (ix r) := by
  obtain ⟨b,l⟩ := F.2.2.1 a ha _ (ixl r)
  --> b : 0 ≤ B a (ix r);  l : 0 ≤ lo a (ix r)
  refine ⟨l,?_,?_⟩
  --> ⊢ lo a (ix r) ≤ g a r
  · rw [ge,lo]; by_cases q:ix r<n
    --> q : ix r < n  ⊢ Z a - A a (ix r) - B a (ix r) * X (ix r + 1) ≤ Z a - A a (ix r) - B a (ix r) * r
    · nlinarith [xhi q]
    --> q : ¬ix r < n  ⊢ Z a - A a (ix r) - B a (ix r) * X (ix r + 1) ≤ Z a - A a (ix r) - B a (ix r) * r
    · simp [ixn q,(F.2.1 a ha).2]
  --> ⊢ g a r ≤ up a (ix r)
  · rw [ge,up]; /-> ⊢ Z a - A a (ix r) - B a (ix r) * r ≤ Z a - A a (ix r) - B a (ix r) * X (ix r) -/ nlinarith [xlo h]
lemma hb {a r} (ha:a<6) (h:0≤r) : hh a r≤H a (ix r) := by
  obtain ⟨p,q,s⟩ := gb F ha h
  --> p : 0 ≤ lo a (ix r);  q : lo a (ix r) ≤ g a r;  s : g a r ≤ up a (ix r)
  refine add_le_add (add_le_add ?_ le_rfl) (by nlinarith)
  --> ⊢ A a (ix r) / r ≤ if ix r = 0 then 0 else max (A a (ix r) / X (ix r)) (A a (ix r) / X (ix r + 1))
  split_ifs with z
  --> z : ix r = 0  ⊢ A a (ix r) / r ≤ 0
  · simp [z,(F.2.1 a ha).1]
  --> z : ¬ix r = 0  ⊢ A a (ix r) / r ≤ max (A a (ix r) / X (ix r)) (A a (ix r) / X (ix r + 1))
  by_cases w:0≤A a (ix r)
  --> w : 0 ≤ A a (ix r)
  · exact le_max_of_le_left (div_le_div_of_nonneg_left w (Xp z) (xlo h))
  --> w : ¬0 ≤ A a (ix r)
  have k : ix r<n := by by_contra k; rw [ixn k,(F.2.1 a ha).2.1] at w; /-> w : ¬0 ≤ Z a;  k : ¬ix r < n  ⊢ False -/ exact w (Zp a)
  have := div_le_div_of_nonneg_left (a:= -A a (ix r)) (by linarith) ((Xp z).trans_le (xlo h)) (xhi k)
  --> this : -A a (ix r) / X (ix r + 1) ≤ -A a (ix r) / r
  exact le_max_of_le_right (by simpa [neg_div] using this)
lemma pair (y z:Space) (hy:‖y‖≠0) (hz:‖z‖≠0) (hd:‖y-z‖≠0) : inner ℝ (V 5 y) (V 5 z)-t*‖y-z‖⁻¹≤P (ix ‖y‖) (ix ‖z‖) := by
  have t0 := F.1.1
  --> t0 : 0 < t
  have s : 5<6 := by decide
  unfold P; split_ifs with q
  swap
  --> q : ¬(ix ‖y‖ < n ∧ ix ‖z‖ < n)  ⊢ inner ℝ (V 5 y) (V 5 z) - t * ‖y - z‖⁻¹ ≤ 0
  · rcases not_and_or.1 q with q|q <;> simp [V,gz F s q] <;> positivity
  --> q : ix ‖y‖ < n ∧ ix ‖z‖ < n
  --> ⊢ inner ℝ (V 5 y) (V 5 z) - t * ‖y - z‖⁻¹ ≤ PP (ix ‖y‖) (ix ‖z‖) (mm (ix ‖y‖) (ix ‖z‖))
  obtain ⟨a1,a2,a3⟩ := gb F s (norm_nonneg y)
  --> a1 : 0 ≤ lo 5 (ix ‖y‖);  a2 : lo 5 (ix ‖y‖) ≤ g 5 ‖y‖;  a3 : g 5 ‖y‖ ≤ up 5 (ix ‖y‖)
  obtain ⟨b1,b2,b3⟩ := gb F s (norm_nonneg z)
  --> b1 : 0 ≤ lo 5 (ix ‖z‖);  b2 : lo 5 (ix ‖z‖) ≤ g 5 ‖z‖;  b3 : g 5 ‖z‖ ≤ up 5 (ix ‖z‖)
  have y1 := xlo (norm_nonneg y)
  --> y1 : X (ix ‖y‖) ≤ ‖y‖
  have z1 := xlo (norm_nonneg z)
  --> z1 : X (ix ‖z‖) ≤ ‖z‖
  have y2 := xhi q.1
  --> y2 : ‖y‖ ≤ X (ix ‖y‖ + 1)
  have z2 := xhi q.2
  --> z2 : ‖z‖ ≤ X (ix ‖z‖ + 1)
  generalize ix ‖y‖=i at *
  --> i : ℕ;  q : i < n ∧ ix ‖z‖ < n;  a1 : 0 ≤ lo 5 i;  a2 : lo 5 i ≤ g 5 ‖y‖;  a3 : g 5 ‖y‖ ≤ up 5 i
  --> y1 : X i ≤ ‖y‖;  y2 : ‖y‖ ≤ X (i + 1)
  --> ⊢ inner ℝ (V 5 y) (V 5 z) - t * ‖y - z‖⁻¹ ≤ PP i (ix ‖z‖) (mm i (ix ‖z‖))
  generalize ix ‖z‖=j at *
  --> j : ℕ;  b1 : 0 ≤ lo 5 j;  b2 : lo 5 j ≤ g 5 ‖z‖;  b3 : g 5 ‖z‖ ≤ up 5 j;  z1 : X j ≤ ‖z‖
  --> z2 : ‖z‖ ≤ X (j + 1);  q : i < n ∧ j < n  ⊢ inner ℝ (V 5 y) (V 5 z) - t * ‖y - z‖⁻¹ ≤ PP i j (mm i j)
  have m0 : 0≤ mm i j := abs_nonneg _
  generalize mm i j=m at *
  --> m : ℝ;  m0 : 0 ≤ m  ⊢ inner ℝ (V 5 y) (V 5 z) - t * ‖y - z‖⁻¹ ≤ PP i j m
  have c1 := abs_le.1 (abs_real_inner_div_norm_mul_norm_le_one y z)
  --> c1 : -1 ≤ inner ℝ y z / (‖y‖ * ‖z‖) ∧ inner ℝ y z / (‖y‖ * ‖z‖) ≤ 1
  set c := inner ℝ y z/(‖y‖*‖z‖) with hc
  have e : inner ℝ (V 5 y) (V 5 z)=g 5 ‖y‖*g 5 ‖z‖*c := by simp only [V,real_inner_smul_left,real_inner_smul_right,hc]; /-> ⊢ g 5 ‖z‖ / ‖z‖ * (g 5 ‖y‖ / ‖y‖ * inner ℝ y z) = g 5 ‖y‖ * g 5 ‖z‖ * (inner ℝ y z / (‖y‖ * ‖z‖)) -/ ring
  have d : ‖y-z‖^2=‖y‖^2+‖z‖^2-2*‖y‖*‖z‖*c := by rw [norm_sub_sq_real,hc]; field_simp; /-> ⊢ ‖y‖ ^ 2 - 2 * inner ℝ y z + ‖z‖ ^ 2 = ‖y‖ ^ 2 + ‖z‖ ^ 2 - 2 * inner ℝ y z -/ ring
  have w : t*‖y-z‖⁻¹=1.5*t*m-t*m^3/2*‖y-z‖^2+t*(m*‖y-z‖-1)^2*(m*‖y-z‖+2)/(2*‖y-z‖) := by field_simp; /-> ⊢ 2 = ‖y - z‖ * m * (1.5 * 2 - ‖y - z‖ ^ 2 * m ^ 2) + (‖y - z‖ * m - 1) ^ 2 * (‖y - z‖ * m + 2) -/ ring
  have w0 : 0≤t*(m*‖y-z‖-1)^2*(m*‖y-z‖+2)/(2*‖y-z‖) := by positivity
  have u : g 5 ‖y‖*g 5 ‖z‖+t*m^3/2*(‖y‖-‖z‖)^2≤PP i j m+1.5*t*m := by
    simp only [PP,sub_add_cancel]
    --> ⊢ … ≤ max (up 5 i * up 5 j + t * m ^ 3 / 2 * max (X (i + 1) - X j) (X (j + 1) - X i) ^ 2) (t * m ^ 3 / 2 * (X (i + 1) + X (j + 1)) ^ 2 - lo 5 i * lo 5 j)
    refine le_max_of_le_left (add_le_add (mul_le_mul a3 b3 (by linarith) (by linarith)) (mul_le_mul_of_nonneg_left (sq_le_sq' ?_ ?_) (by positivity)))
    --> ⊢ -max (X (i + 1) - X j) (X (j + 1) - X i) ≤ ‖y‖ - ‖z‖
    · exact neg_le.1 (le_max_of_le_right (by linarith))
    --> ⊢ ‖y‖ - ‖z‖ ≤ max (X (i + 1) - X j) (X (j + 1) - X i)
    · exact le_max_of_le_left (by linarith)
  have v : t*m^3/2*(‖y‖+‖z‖)^2-g 5 ‖y‖*g 5 ‖z‖≤PP i j m+1.5*t*m := by
    simp only [PP,sub_add_cancel]
    --> ⊢ … ≤ max (up 5 i * up 5 j + t * m ^ 3 / 2 * max (X (i + 1) - X j) (X (j + 1) - X i) ^ 2) (t * m ^ 3 / 2 * (X (i + 1) + X (j + 1)) ^ 2 - lo 5 i * lo 5 j)
    exact le_max_of_le_right (sub_le_sub (by gcongr) (mul_le_mul a2 b2 b1 (by linarith)))
  rw [e,w,d]
  --> ⊢ g 5 ‖y‖ * g 5 ‖z‖ * c - (1.5 * t * m - t * m ^ 3 / 2 * (‖y‖ ^ 2 + ‖z‖ ^ 2 - 2 * ‖y‖ * ‖z‖ * c) + t * (m * ‖y - z‖ - 1) ^ 2 * (m * ‖y - z‖ + 2) / (2 * ‖y - z‖)) ≤ PP i j m
  linarith [mul_le_mul_of_nonneg_left u (show 0≤1+c by linarith),mul_le_mul_of_nonneg_left v (show 0≤1-c by linarith)]
lemma nuc (y:Space) (hy:∀ a,‖y-pt a‖≠0) : ∑ a:Fin 5,(hh a ‖y-pt a‖-g a ‖y-pt a‖^2/2)+‖∑ a:Fin 5,V a (y-pt a)‖^2/2≤e1 := by
  have ⟨_,_,_,f1,f2,f3,f4,_⟩ := F
  --> left✝² : 0 < t ∧ t < 0.1402001;  left✝¹ : ∀ a < 6, A a 0 = 0 ∧ A a n = Z a ∧ B a n = 0
  --> left✝ : ∀ a < 6, ∀ i < n + 1, 0 ≤ B a i ∧ 0 ≤ lo a i
  --> f1 : ∀ a < 5, ∀ i < n + 1, i < R a ∨ A a i = Z a ∧ B a i = 0
  --> f2 : ∀ a < 5, ∀ b < 5, b = a ∨ X (R a) + X (R b) ≤ D a b;  f3 : ∑ a ∈ range 5, Z a / X (R a) ≤ e1
  --> f4 : ∀ a < 5, ∀ i < R a, (∑ b ∈ range 5, if b = a then H a i else Z b / (D a b - X (i + 1))) ≤ e1
  --> right✝ : (∀ i < n + 1, ∀ j < n + 1, 6 * (HH i + HH j) + 66 * (P i j + ∑ k ∈ range 4, u i k * u j k) ≤ e2) ∧ True
  have R0 (a) : R a≠0 := by unfold R; /-> ⊢ (if a < 3 then 6144 else 4096) ≠ 0 -/ split_ifs <;> simp
  have Rn (a) : R a≤n := by unfold R n; /-> ⊢ (if a < 3 then 6144 else 4096) ≤ 16384 -/ split_ifs <;> simp
  have tr (a b) : D a b≤‖y-pt a‖+‖y-pt b‖ := by
    have : D a b=dist (pt a) (pt b) := by simp [D,pt,EuclideanSpace.dist_eq,Fin.sum_univ_three,Real.dist_eq]
    rw [this,←dist_eq_norm,←dist_eq_norm]; /-> ⊢ dist (pt a) (pt b) ≤ dist y (pt a) + dist y (pt b) -/ exact dist_triangle_left _ _ _
  have out (a:Fin 5) (h:X (R a)≤‖y-pt a‖) : g a ‖y-pt a‖=0 ∧ hh a ‖y-pt a‖=Z a/‖y-pt a‖ := by
    have := (f1 a a.2 _ (ixl _)).resolve_left ((ixe (R0 _) (Rn _)).2 h).not_gt
    --> this : A (↑a) (ix ‖y - pt ↑a‖) = Z ↑a ∧ B (↑a) (ix ‖y - pt ↑a‖) = 0
    simp [hh,ge,this]
  by_cases q:∀ a:Fin 5,X (R a)≤‖y-pt a‖
  --> q : ∀ (a : Fin 5), X (R ↑a) ≤ ‖y - pt ↑a‖
  · simp [V,fun a=>(out a (q a)).1,fun a=>(out a (q a)).2]
    --> ⊢ ∑ x, Z ↑x / ‖y - pt ↑x‖ ≤ e1
    rw [sum_range] at f3
    --> f3 : ∑ i, Z ↑i / X (R ↑i) ≤ e1
    exact (sum_le_sum fun (a:Fin 5) _=>div_le_div_of_nonneg_left (Zp _) (Xp (R0 _)) (q a)).trans f3
  --> q : ¬∀ (a : Fin 5), X (R ↑a) ≤ ‖y - pt ↑a‖
  obtain ⟨a,q⟩ := not_forall.1 q
  --> a : Fin 5;  q : ¬X (R ↑a) ≤ ‖y - pt ↑a‖
  have i := not_le.1 (mt (ixe (R0 _) (Rn _)).1 q)
  --> i : ix ‖y - pt ↑a‖ < R ↑a
  have x := xhi (i.trans_le (Rn _))
  --> x : ‖y - pt ↑a‖ ≤ X (ix ‖y - pt ↑a‖ + 1)
  have x2 : X (ix ‖y-pt a‖+1)≤X (R a) := by unfold X; gcongr; /-> ⊢ ix ‖y - pt ↑a‖ + 1 ≤ R ↑a -/ exact i
  have d (b:Fin 5) (h:b≠a) := (f2 a a.2 b b.2).resolve_left (Fin.val_ne_of_ne h)
  --> d : ∀ (b : Fin 5), b ≠ a → X (R ↑a) + X (R ↑b) ≤ D ↑a ↑b
  have o (b) (h:b≠a) := out b (by linarith [d b h,tr a b])
  --> o : ∀ (b : Fin 5), b ≠ a → g ↑b ‖y - pt ↑b‖ = 0 ∧ hh ↑b ‖y - pt ↑b‖ = Z ↑b / ‖y - pt ↑b‖
  rw [sum_sub_distrib,Fintype.sum_eq_single (f:=fun a:Fin 5=>V a (y-pt a)) a (fun b h=>by simp [V,o b h]),Fintype.sum_eq_single (f:=fun a:Fin 5=>g a ‖y-pt a‖^2/2) a (fun b h=>by simp [o b h]),←real_inner_self_eq_norm_sq,Vn _ (hy _),sub_add_cancel]
  --> ⊢ ∑ x, hh ↑x ‖y - pt ↑x‖ ≤ e1
  refine le_trans ?_ (f4 a a.2 _ i)
  --> ⊢ ∑ x, hh ↑x ‖y - pt ↑x‖ ≤ ∑ b ∈ range 5, if b = ↑a then H (↑a) (ix ‖y - pt ↑a‖) else Z b / (D (↑a) b - X (ix ‖y - pt ↑a‖ + 1))
  rw [sum_range]; refine sum_le_sum fun b _=>?_
  --> b : Fin 5;  x✝ : b ∈ univ
  --> ⊢ hh ↑b ‖y - pt ↑b‖ ≤ if ↑b = ↑a then H (↑a) (ix ‖y - pt ↑a‖) else Z ↑b / (D ↑a ↑b - X (ix ‖y - pt ↑a‖ + 1))
  simp only [Fin.val_inj]; split_ifs with h
  --> h : b = a  ⊢ hh ↑b ‖y - pt ↑b‖ ≤ H (↑a) (ix ‖y - pt ↑a‖)
  · rw [h]; /-> ⊢ hh ↑a ‖y - pt ↑a‖ ≤ H (↑a) (ix ‖y - pt ↑a‖) -/ exact hb F (by omega) (norm_nonneg _)
  --> h : ¬b = a  ⊢ hh ↑b ‖y - pt ↑b‖ ≤ Z ↑b / (D ↑a ↑b - X (ix ‖y - pt ↑a‖ + 1))
  · rw [(o b h).2]; /-> ⊢ Z ↑b / ‖y - pt ↑b‖ ≤ Z ↑b / (D ↑a ↑b - X (ix ‖y - pt ↑a‖ + 1)) -/ exact div_le_div_of_nonneg_left (Zp _) (by linarith [d b h,Xp (R0 b)]) (by linarith [tr a b])
def rep (x:Cf 12) := ∑ i,∑ j∈Iio i,‖x i-x j‖⁻¹
omit F in
lemma iio {n} (i:Fin n) (f:Fin n→ℝ) : ∑ j∈Iio i,f j=∑ j,if j< i then f j else 0 := by
  rw [←sum_filter]; congr 1; ext; simp
lemma posi (y:Cf 12) (hy:∀ i,‖y i‖≠0) (hd:∀ i j,i≠j→‖y i-y j‖≠0) :
    ∑ i,(hh 5 ‖y i‖-g 5 ‖y i‖^2/2)+‖∑ i,V 5 (y i)‖^2/2≤e2+t*rep y := by
  let K := fun i j=>∑ k∈range 4,u (ix ‖y i‖) k*u (ix ‖y j‖) k
  let h := fun i=>hh 5 ‖y i‖+K i i/2
  let d := fun i=>66*(g 5 ‖y i‖^2+K i i)+12*h i-e2
  have k : 0≤∑ i,∑ j,K i j := by
    simp only [K]; simp_rw [sum_comm (t:=range 4),←sum_mul_sum]; /-> ⊢ 0 ≤ ∑ x ∈ range 4, (∑ i, u (ix ‖y i‖) x) * ∑ i, u (ix ‖y i‖) x -/ exact sum_nonneg fun _ _=>mul_self_nonneg _
  have p (i j) : 6*(h i+h j)+66*(inner ℝ (V 5 (y i)) (V 5 (y j))-t*‖y i-y j‖⁻¹+K i j)≤e2+if i=j then d i else 0 := by
    split_ifs with q
    --> q : i = j
    --> ⊢ 6 * (h i + h j) + 66 * (inner ℝ (V 5 (y i)) (V 5 (y j)) - t * ‖y i - y j‖⁻¹ + K i j) ≤ e2 + d i
    · subst q; rw [Vn _ (hy _)]; simp [d]; /-> ⊢ 6 * (h i + h i) + 66 * (g 5 ‖y i‖ ^ 2 + K i i) ≤ 66 * (g 5 ‖y i‖ ^ 2 + K i i) + 12 * h i -/ linarith
    --> q : ¬i = j
    --> ⊢ 6 * (h i + h j) + 66 * (inner ℝ (V 5 (y i)) (V 5 (y j)) - t * ‖y i - y j‖⁻¹ + K i j) ≤ e2 + 0
    have := F.2.2.2.2.2.2.2.1 _ (ixl ‖y i‖) _ (ixl ‖y j‖)
    --> this : 6 * (HH (ix ‖y i‖) + HH (ix ‖y j‖)) + 66 * (P (ix ‖y i‖) (ix ‖y j‖) + ∑ k ∈ range 4, u (ix ‖y i‖) k * u (ix ‖y j‖) k) ≤ e2
    simp only [HH,h,K] at this ⊢
    --> this : 6 * (H 5 (ix ‖y i‖) + (∑ k ∈ range 4, u (ix ‖y i‖) k * u (ix ‖y i‖) k) / 2 + (H 5 (ix ‖y j‖) + (∑ k ∈ range 4, u (ix ‖y j‖) k * u (ix ‖y j‖) k) / 2)) + … ≤ e2
    --> ⊢ 6 * (hh 5 ‖y i‖ + (∑ k ∈ range 4, u (ix ‖y i‖) k * u (ix ‖y i‖) k) / 2 + (hh 5 ‖y j‖ + (∑ k ∈ range 4, u (ix ‖y j‖) k * u (ix ‖y j‖) k) / 2)) + 66 * (… + ∑ k ∈ range 4, u (ix ‖y i‖) k * u (ix ‖y j‖) k) ≤ e2 + 0
    linarith [pair F _ _ (hy i) (hy j) (hd i j q),hb F (a:=5) (by simp) (norm_nonneg (y i)),hb F (a:=5) (by simp) (norm_nonneg (y j))]
  have r : ∑ i,∑ j,‖y i-y j‖⁻¹=rep y+rep y := by
    simp only [rep,iio]
    --> ⊢ ∑ i, ∑ j, ‖y i - y j‖⁻¹ = (∑ x, ∑ j, if j < x then ‖y x - y j‖⁻¹ else 0) + ∑ x, ∑ j, if j < x then ‖y x - y j‖⁻¹ else 0
    conv_rhs => rhs; rw [sum_comm]
    --> ⊢ ∑ i, ∑ j, ‖y i - y j‖⁻¹ = … + ∑ y_1, ∑ x, if y_1 < x then ‖y x - y y_1‖⁻¹ else 0
    simp only [←sum_add_distrib]
    --> ⊢ ∑ i, ∑ j, ‖y i - y j‖⁻¹ = ∑ x, ∑ x_1, ((if x_1 < x then ‖y x - y x_1‖⁻¹ else 0) + if x < x_1 then ‖y x_1 - y x‖⁻¹ else 0)
    refine sum_congr rfl fun i _=>sum_congr rfl fun j _=>?_
    --> i : Fin 12;  x✝¹ : i ∈ univ;  j : Fin 12;  x✝ : j ∈ univ
    --> ⊢ ‖y i - y j‖⁻¹ = (if j < i then ‖y i - y j‖⁻¹ else 0) + if i < j then ‖y j - y i‖⁻¹ else 0
    rcases lt_trichotomy i j with q|q|q
    --> q : i < j
    · simp [q,q.not_gt,norm_sub_rev]
    --> q : i = j
    · simp [q]
    --> q : j < i
    · simp [q,q.not_gt]
  have s := sum_le_sum (s:=univ) fun i _=>sum_le_sum (s:=univ) fun j _=>p i j
  --> s : ∑ i, ∑ i_1, (6 * (h i + h i_1) + 66 * (inner ℝ (V 5 (y i)) (V 5 (y i_1)) - t * ‖y i - y i_1‖⁻¹ + K i i_1)) ≤ ∑ i, ∑ i_1, (e2 + if i = i_1 then d i else 0)
  simp only [sum_add_distrib,sum_ite_eq,mem_univ,if_true,d,h,sum_sub_distrib,←mul_sum,←sum_div,sum_const,card_univ,Fintype.card_fin,nsmul_eq_mul,←inner_sum,←sum_inner,real_inner_self_eq_norm_sq,r,Nat.cast_ofNat] at s ⊢
  --> s : 6 * (12 * ∑ x, hh 5 ‖y x‖ + (12 * ∑ i, K i i) / 2 + (12 * ∑ x, hh 5 ‖y x‖ + (12 * ∑ i, K i i) / 2)) + 66 * (‖∑ i, V 5 (y i)‖ ^ 2 - t * (rep y + rep y) + ∑ x, ∑ x_1, K x x_1) ≤ 12 * (12 * e2) + (66 * (∑ x, g 5 ‖y x‖ ^ 2 + ∑ i, K i i) + 12 * (∑ x, hh 5 ‖y x‖ + (∑ i, K i i) / 2) - 12 * e2)
  --> ⊢ ∑ x, hh 5 ‖y x‖ - (∑ i, g 5 ‖y i‖ ^ 2) / 2 + ‖∑ i, V 5 (y i)‖ ^ 2 / 2 ≤ e2 + t * rep y
  linarith
def T {N} (f:Cf N→ℝ) (i:Fin N) (x:Cf N) := ∑ k,fderiv ℝ f x (Pi.single i (ee k))^2/2
lemma hardy {N M} {f:Cf N→ℝ} (tf:Test f) (i:Fin N) (l:Fin M→Cf N→Space) (a:Fin M→ℕ) (ha:∀ j,a j<6) (h:∀ j,Co (l j) (fun y=>Pi.single i y)) :
    ∃ z,Z0 z ∧ ∀ᵐ x,(∑ j,Z (a j)*‖l j x‖⁻¹-(∑ j,(hh (a j) ‖l j x‖-g (a j) ‖l j x‖^2/2)+‖∑ j,V (a j) (l j x)‖^2/2))*f x^2≤T f i x+z x/2 := by
  have b (j r) (hr:0≤r) : |g (a j) r|≤∑ k∈range (n+1),|up (a j) k| := by
    obtain ⟨p,q,s⟩ := gb F (ha j) hr
    --> p : 0 ≤ lo (a j) (ix r);  q : lo (a j) (ix r) ≤ g (a j) r;  s : g (a j) r ≤ up (a j) (ix r)
    exact (abs_le_abs_of_nonneg (p.trans q) s).trans (single_le_sum (f:=fun k=>|up (a j) k|) (fun _ _=>abs_nonneg _) (mem_range.2 (ixl r)))
  refine ⟨_,Z0.sum fun j=>Z0.sum fun k=>radial (h j) (fun s y=>by simp [Pi.single_smul]) tf (g:=g (a j)) (d:=fun r=> -B (a j) (ix r)) (by unfold g; /-> j : Fin M;  k : Fin 3  ⊢ Measurable fun r => Z (a j) - ∑ k ∈ range n, c (a j) k * min r (X (k + 1)) -/ fun_prop)
    ((measurable_from_nat (f:=fun k=> -B (a j) (min k n))).comp (measurable_id.mul_const (4096:ℝ)).nat_floor) (b j) (sum_nonneg fun _ _=>abs_nonneg _) (gl _) ((ae_all_iff.2 fun k=>(h j).ae (X k)).mono fun x=>gd _ _) k,?_⟩
  --> ⊢ ∀ᵐ (x : Cf N), … ≤ T f i x + (∑ i_1, ∑ i_2, ((g (a i_1) ‖l i_1 x‖ / ‖l i_1 x‖ + (-B (a i_1) (ix ‖l i_1 x‖) - g (a i_1) ‖l i_1 x‖ / ‖l i_1 x‖) * ((l i_1 x).ofLp i_2 / ‖l i_1 x‖) ^ 2) * f x ^ 2 + g (a i_1) ‖l i_1 x‖ * ((l i_1 x).ofLp i_2 / ‖l i_1 x‖) * (2 * f x * (fderiv ℝ f x) (Pi.single i (ee i_2))))) / 2
  filter_upwards [ae_all_iff.2 fun j=>(h j).ae 0] with x hx
  --> x : Cf N;  hx : ∀ (i : Fin M), ‖l i x‖ ≠ 0
  let p : Space := WithLp.toLp 2 fun k=>fderiv ℝ f x (Pi.single i (ee k))
  have e (a) (y:Space) (hy:‖y‖≠0) : ∑ k,((g a ‖y‖/‖y‖+(-B a (ix ‖y‖)-g a ‖y‖/‖y‖)*(y k/‖y‖)^2)*f x^2+g a ‖y‖*(y k/‖y‖)*(2*f x*fderiv ℝ f x (Pi.single i (ee k))))=2*f x^2*(Z a*‖y‖⁻¹-(hh a ‖y‖-g a ‖y‖^2/2))+2*f x*inner ℝ p (V a y) := by
    rw [sum_add_distrib]; congr 1
    --> ⊢ ∑ x_1, (g a ‖y‖ / ‖y‖ + (-B a (ix ‖y‖) - g a ‖y‖ / ‖y‖) * (y.ofLp x_1 / ‖y‖) ^ 2) * f x ^ 2 = …
    · simp only [←sum_mul,sum_add_distrib,←mul_sum,div_pow,←sum_div,←EuclideanSpace.real_norm_sq_eq]
      --> ⊢ ((∑ i, g a ‖y‖) / ‖y‖ + (-B a (ix ‖y‖) - g a ‖y‖ / ‖y‖) * (‖y‖ ^ 2 / ‖y‖ ^ 2)) * f x ^ 2 = …
      simp [hh,ge]; field_simp; /-> ⊢ (3 * (Z a - A a (ix ‖y‖) - B a (ix ‖y‖) * ‖y‖) + (-(B a (ix ‖y‖) * ‖y‖) - (Z a - A a (ix ‖y‖) - B a (ix ‖y‖) * ‖y‖))) * f x ^ 2 = f x ^ 2 * 2 * (Z a - (A a (ix ‖y‖) + B a (ix ‖y‖) * ‖y‖ * 1.5)) -/ ring
    --> ⊢ ∑ x_1, g a ‖y‖ * (y.ofLp x_1 / ‖y‖) * (2 * f x * (fderiv ℝ f x) (Pi.single i (ee x_1))) = 2 * f x * inner ℝ p (V a y)
    · simp [PiLp.inner_apply,V,p,Fin.sum_univ_three]; ring
  have k : T f i x=‖p‖^2/2 := by simp [T,EuclideanSpace.real_norm_sq_eq,p,sum_div]
  simp only [fun j=>e (a j) _ (hx j)]
  --> ⊢ … ≤ T f i x + (∑ x_1, (2 * f x ^ 2 * (Z (a x_1) * ‖l x_1 x‖⁻¹ - (hh (a x_1) ‖l x_1 x‖ - g (a x_1) ‖l x_1 x‖ ^ 2 / 2)) + 2 * f x * inner ℝ p (V (a x_1) (l x_1 x)))) / 2
  simp only [k,sum_add_distrib,←mul_sum,sum_sub_distrib,←inner_sum]
  --> ⊢ (∑ j, Z (a j) * ‖l j x‖⁻¹ - (∑ x_1, hh (a x_1) ‖l x_1 x‖ - ∑ x_1, g (a x_1) ‖l x_1 x‖ ^ 2 / 2 + ‖∑ j, V (a j) (l j x)‖ ^ 2 / 2)) * f x ^ 2 ≤ ‖p‖ ^ 2 / 2 + (2 * f x ^ 2 * (∑ j, Z (a j) * ‖l j x‖⁻¹ - (∑ x_1, hh (a x_1) ‖l x_1 x‖ - ∑ x_1, g (a x_1) ‖l x_1 x‖ ^ 2 / 2)) + 2 * f x * inner ℝ p (∑ j, V (a j) (l j x))) / 2
  have s := sq_nonneg ‖p+f x•∑ j,V (a j) (l j x)‖
  --> s : 0 ≤ ‖p + f x • ∑ j, V (a j) (l j x)‖ ^ 2
  rw [norm_add_sq_real,real_inner_smul_right,norm_smul,mul_pow,Real.norm_eq_abs,sq_abs] at s
  --> s : 0 ≤ ‖p‖ ^ 2 + 2 * (f x * inner ℝ p (∑ j, V (a j) (l j x))) + f x ^ 2 * ‖∑ j, V (a j) (l j x)‖ ^ 2
  linarith
end
def W (y:Space) := ∑ a:Fin 5,Z a*‖y-pt a‖⁻¹
lemma W0 (y) : 0≤W y := sum_nonneg fun _ _=>mul_nonneg (Zp _) (by positivity)
lemma T0 {N} (f:Cf N→ℝ) (i x) : 0≤T f i x := by unfold T; /-> ⊢ 0 ≤ ∑ k, (fderiv ℝ f x) (Pi.single i (ee k)) ^ 2 / 2 -/ positivity
lemma isum {E ι} [MeasureSpace E] {s:Finset ι} {w:ι→E→ℝ} {p:E→ℝ} (h:∀ i∈s,Integrable fun x=>w i x*p x) : Integrable fun x=>(∑ i∈s,w i x)*p x := by
  simp only [sum_mul]; /-> ⊢ Integrable (fun x => ∑ i ∈ s, w i x * p x) volume -/ exact integrable_finset_sum _ h
section
variable {N:ℕ} {f:Cf N→ℝ} (h:Test f)
include h
lemma iT (i) : Integrable (fun x=>T f i x) := integrable_finset_sum _ fun _ _=>(h.j _).div_const _
lemma iW (i) : Integrable fun x=>W (x i)*f x^2 := isum fun a _=>by simpa only [mul_assoc] using ((co1 i (pt a)).i h).const_mul (Z a)
lemma iR (e:Fin 12→Fin N) (he:e.Injective) : Integrable fun x=>rep (fun i=>x (e i))*f x^2 :=
  isum fun i _=>isum fun j q=>(co2 (he.ne (mem_Iio.1 q).ne)).i h
lemma one (F:Facts) (i) : ∫ x,W (x i)*f x^2≤(∫ x,T f i x)+e1*∫ x,f x^2 := by
  obtain ⟨z,⟨z1,z2⟩,p⟩ := hardy F h i (fun (a:Fin 5) x=>x i-pt a) (·.val) (by intro j; omega) fun _=>co1 _ _
  --> z : Cf N → ℝ
  --> p : ∀ᵐ (x : Cf N), (∑ j, Z ↑j * ‖x i - pt ↑j‖⁻¹ - (∑ j, (hh ↑j ‖x i - pt ↑j‖ - g ↑j ‖x i - pt ↑j‖ ^ 2 / 2) + ‖∑ j, V (↑j) (x i - pt ↑j)‖ ^ 2 / 2)) * f x ^ 2 ≤ T f i x + z x / 2
  --> z1 : Integrable z volume;  z2 : ∫ (x : Cf N), z x = 0
  have a := iT h i
  --> a : Integrable (fun x => T f i x) volume
  have b := h.i
  --> b : Integrable (fun x => f x ^ 2) volume
  have : ∫ x,W (x i)*f x^2≤∫ x,T f i x+e1*f x^2+z x/2 := by
    apply integral_mono_ae (iW h i) (by fun_prop)
    --> ⊢ (fun x => W (x i) * f x ^ 2) ≤ᵐ[volume] fun x => T f i x + e1 * f x ^ 2 + z x / 2
    filter_upwards [p,ae_all_iff.2 fun a=>(co1 i (pt a)).ae 0] with x p q
    --> x : Cf N
    --> p : (∑ j, Z ↑j * ‖x i - pt ↑j‖⁻¹ - (∑ j, (hh ↑j ‖x i - pt ↑j‖ - g ↑j ‖x i - pt ↑j‖ ^ 2 / 2) + ‖∑ j, V (↑j) (x i - pt ↑j)‖ ^ 2 / 2)) * f x ^ 2 ≤ T f i x + z x / 2
    --> q : ∀ (i_1 : ℕ), ‖x i - pt i_1‖ ≠ 0  ⊢ W (x i) * f x ^ 2 ≤ T f i x + e1 * f x ^ 2 + z x / 2
    unfold W; /-> ⊢ (∑ a, Z ↑a * ‖x i - pt ↑a‖⁻¹) * f x ^ 2 ≤ T f i x + e1 * f x ^ 2 + z x / 2 -/ linarith [mul_le_mul_of_nonneg_right (nuc F _ q) (sq_nonneg (f x))]
  rw [integral_add,integral_add,integral_div,z2,integral_const_mul] at this
  --> this : ∫ (x : Cf N), W (x i) * f x ^ 2 ≤ ((∫ (a : Cf N), T f i a) + e1 * ∫ (a : Cf N), f a ^ 2) + 0 / 2
  · linarith
  --> this : ∫ (x : Cf N), W (x i) * f x ^ 2 ≤ (∫ (a : Cf N), T f i a + e1 * f a ^ 2) + ∫ (a : Cf N), z a / 2
  --> ⊢ Integrable (T f i) volume
  all_goals fun_prop
end
abbrev Mo := molecule 12 6 nuclei
def En := nuclearRepulsion nuclei
lemma We (y:Space) : (nuclei.map fun n=>n.1/‖y-n.2‖).sum=W y := by
  simp [nuclei,W,Fin.sum_univ_succ,Z,pt,px,pz,div_eq_mul_inv]
def el {N} (f:Cf N→ℝ) (e:Fin 12→Fin N) (x:Cf N) := ∑ i,(T f (e i) x-W (x (e i))*f x^2)+rep (fun i=>x (e i))*f x^2
lemma iel {N} {f:Cf N→ℝ} (h:Test f) (e) (he:Function.Injective e) : Integrable fun x=>el f e x :=
  (integrable_finset_sum _ fun i _=>(iT h _).sub (iW h _)).add (iR h e he)
lemma tst {N} {S:Particles N} {f} (h:S.IsState f) : Test f := ⟨h.1,h.2.1⟩
lemma ell (F:Facts) {N} {S:Particles N} {f} (s:S.IsState f) (e) (he:Function.Injective e) : (∫ x,rep (fun i=>x (e i))*f x^2)-12*e1≤∫ x,el f e x := by
  have h := tst s
  --> h : Test f
  have a (i) (_:i∈univ) : Integrable fun x=>T f (e i) x-W (x (e i))*f x^2 := (iT h _).sub (iW h _)
  unfold el
  --> ⊢ … ≤ ∫ (x : Cf N), ∑ i, (T f (e i) x - W (x (e i)) * f x ^ 2) + (rep fun i => x (e i)) * f x ^ 2
  rw [integral_add (integrable_finset_sum _ a) (iR h e he),integral_finset_sum _ a]
  --> ⊢ … ≤ (∑ i, ∫ (a : Cf N), T f (e i) a - W (a (e i)) * f a ^ 2) + ∫ (a : Cf N), (rep fun i => a (e i)) * f a ^ 2
  have : ∑ i:Fin 12,-e1≤∑ i,∫ x,T f (e i) x-W (x (e i))*f x^2 := sum_le_sum fun i _=>by
    --> i : Fin 12;  x✝ : i ∈ univ  ⊢ -e1 ≤ ∫ (x : Cf N), T f (e i) x - W (x (e i)) * f x ^ 2
    have := one h F (e i)
    --> this : ∫ (x : Cf N), W (x (e i)) * f x ^ 2 ≤ (∫ (x : Cf N), T f (e i) x) + e1 * ∫ (x : Cf N), f x ^ 2
    rw [s.2.2.2] at this; rw [integral_sub (iT h _) (iW h _)]; /-> this : ∫ (x : Cf N), W (x (e i)) * f x ^ 2 ≤ (∫ (x : Cf N), T f (e i) x) + e1 * 1  ⊢ -e1 ≤ (∫ (a : Cf N), T f (e i) a) - ∫ (a : Cf N), W (a (e i)) * f a ^ 2 -/ linarith
  simp at this; /-> this : -(12 * e1) ≤ ∑ i, ∫ (x : Cf N), T f (e i) x - W (x (e i)) * f x ^ 2 -/ linarith
lemma en12 {f} (h:Test f) : Mo.energy f=(∫ x,el f id x)+En*∫ x,f x^2 := by
  rw [←integral_const_mul,←integral_add (iel h id Function.injective_id) (h.i.const_mul _)]
  --> ⊢ Mo.energy f = ∫ (a : Cf 12), el f id a + En * f a ^ 2
  refine integral_congr_ae (.of_forall fun x=>?_)
  --> x : Fin 12 → Space
  --> ⊢ (fun x => kinetic Mo.mass f x + Mo.potential x * f x ^ 2) x = (fun a => el f id a + En * f a ^ 2) x
  simp only [molecule,kinetic,coulomb,We,el,T,ee,rep,En,id,sum_sub_distrib,←sum_mul,mul_one,one_div]; /-> ⊢ ∑ x_1, ∑ x_2, (fderiv ℝ f x) (Pi.single x_1 (EuclideanSpace.single x_2 1)) ^ 2 / 2 + (∑ x_1, ∑ x_2 < x_1, ‖x x_1 - x x_2‖⁻¹ - ∑ x_1, W (x x_1) + nuclearRepulsion nuclei) * f x ^ 2 = ∑ x_1, ∑ k, (fderiv ℝ f x) (Pi.single x_1 (EuclideanSpace.single k 1)) ^ 2 / 2 - (∑ x_1, W (x x_1)) * f x ^ 2 + (∑ x_1, ∑ x_2 < x_1, ‖x x_1 - x x_2‖⁻¹) * f x ^ 2 + nuclearRepulsion nuclei * f x ^ 2 -/ ring
abbrev la := Fin.last 12
def U (x:Cf 13) := ∑ j:Fin 12,‖x la-x j.castSucc‖⁻¹
lemma iU {f} (h:Test f) : Integrable fun x=>U x*f x^2 := isum fun j _=>(co2 (Fin.castSucc_ne_last j)).i h
lemma en13 {f} (h:Test f) : particles.energy f=(∫ x,el f Fin.castSucc x)+(∫ x,T f la x)+(∫ x,W (x la)*f x^2)-(∫ x,U x*f x^2)+En*∫ x,f x^2 := by
  have a := iel h _ (Fin.castSucc_injective _)
  --> a : Integrable (fun x => el f Fin.castSucc x) volume
  have b := iT h la
  --> b : Integrable (fun x => T f la x) volume
  have c := iW h la
  --> c : Integrable (fun x => W (x la) * f x ^ 2) volume
  have d := iU h
  --> d : Integrable (fun x => U x * f x ^ 2) volume
  have e := h.i
  --> e : Integrable (fun x => f x ^ 2) volume
  rw [←integral_const_mul,←integral_add,←integral_add,←integral_sub,←integral_add]
  any_goals fun_prop
  --> ⊢ particles.energy f = ∫ (a : Cf 13), el f Fin.castSucc a + T f la a + W (a la) * f a ^ 2 - U a * f a ^ 2 + En * f a ^ 2
  refine integral_congr_ae (.of_forall fun x=>?_)
  --> x : Fin 13 → Space
  --> ⊢ (fun x => kinetic particles.mass f x + particles.potential x * f x ^ 2) x = (fun a => …) x
  have m (i) : particles.mass i=1 := by fin_cases i <;> rfl
  have p (m q l) (h1:∀ i:Fin 12,q i.castSucc= -1) (h2:q (Fin.last 12)=(1:ℝ)) : (moving 13 m q l [] nuclei).potential x=rep (fun i=>x i.castSucc)-∑ i:Fin 12,W (x i.castSucc)+W (x la)-U x+En := by
    simp only [moving,mul_div_assoc,List.sum_map_mul_left,We,iio,Fin.sum_univ_castSucc (n:=12),h1,h2,rep,U,En,Fin.castSucc_lt_castSucc_iff,Fin.castSucc_lt_last,(Fin.le_last _).not_gt,if_true,if_false,neg_div,neg_mul,one_mul,neg_neg,one_div,add_zero,sum_add_distrib,sum_neg_distrib,la]; /-> ⊢ (∑ x_1, ∑ x_2, if x_2 < x_1 then ‖x x_1.castSucc - x x_2.castSucc‖⁻¹ else 0) + -∑ x_1, W (x x_1.castSucc) + (-∑ x_1, ‖x (Fin.last 12) - x x_1.castSucc‖⁻¹ + W (x (Fin.last 12))) + nuclearRepulsion nuclei = (∑ x_1, ∑ j, if j < x_1 then ‖x x_1.castSucc - x j.castSucc‖⁻¹ else 0) - ∑ x_1, W (x x_1.castSucc) + W (x (Fin.last 12)) - ∑ x_1, ‖x (Fin.last 12) - x x_1.castSucc‖⁻¹ + nuclearRepulsion nuclei -/ ring
  have : particles.potential x=_ := p _ _ _ (fun i=>by fin_cases i <;> rfl) rfl
  --> this : particles.potential x = (rep fun i => x i.castSucc) - ∑ i, W (x i.castSucc) + W (x la) - U x + En
  simp only [this,kinetic,m,Fin.sum_univ_castSucc (n:=12),el,T,ee,mul_one,sum_sub_distrib,←sum_mul,la]; ring
def sn (y:Space) (x:Cf 12) : Cf 13 := Fin.snoc x y
@[simp] lemma sn1 (y x) (i:Fin 12) : sn y x i.castSucc=x i := by simp [sn]
@[simp] lemma sn2 (y x) : sn y x (Fin.last 12)=y := Fin.snoc_last _ _
lemma fub {f:Cf 13→ℝ} (h:Integrable f) : Integrable (fun y=>∫ x,f (sn y x)) ∧ ∫ x,f x=∫ y,∫ x,f (sn y x) := by
  have m := (volume_preserving_piFinSuccAbove (fun _:Fin 13=>Space) la).symm
  --> m : MeasurePreserving (⇑(MeasurableEquiv.piFinSuccAbove (fun x => Space) la).symm) volume volume
  have e (p) : (MeasurableEquiv.piFinSuccAbove (fun _:Fin 13=>Space) la).symm p=sn p.1 p.2 := Fin.insertNth_last' _ _
  --> e : ∀ (p : Space × (Fin 12 → Space)), (MeasurableEquiv.piFinSuccAbove (fun x => Space) la).symm p = sn p.1 p.2
  have i := m.integrable_comp_of_integrable h
  --> i : Integrable (f ∘ ⇑(MeasurableEquiv.piFinSuccAbove (fun x => Space) la).symm) volume
  rw [←m.integral_comp']
  --> ⊢ … ∧ ∫ (x : Space × (Fin 12 → Space)), f ((MeasurableEquiv.piFinSuccAbove (fun x => Space) la).symm x) ∂volume = …
  simp only [Function.comp_def,e] at i ⊢
  --> i : Integrable (fun x => f (sn x.1 x.2)) volume
  --> ⊢ … ∧ ∫ (x : Space × (Fin 12 → Space)), f (sn x.1 x.2) ∂volume = …
  exact ⟨i.integral_prod_left,integral_prod _ i⟩
lemma line {E} [NormedAddCommGroup E] [NormedSpace ℝ E] {f:E→ℝ} (h:Test f) (x v) : fderiv ℝ f x v=deriv (fun s:ℝ=>f (x+s•v)) 0 := ((h.d x).hasLineDerivAt v).lineDeriv.symm
lemma sna (y x i v) (s:ℝ) : sn y x+s•(Pi.single (Fin.castSucc i) v:Cf 13)=sn y (x+s•(Pi.single i v:Cf 12)) := by
  funext j; /-> j : Fin 13  ⊢ (sn y x + s • Pi.single i.castSucc v) j = sn y (x + s • Pi.single i v) j -/ refine Fin.lastCases ?_ (fun j=>?_) j <;> simp only [Pi.add_apply,Pi.smul_apply,sn1,sn2,Pi.single_apply,Fin.castSucc_inj,(Fin.castSucc_ne_last i).symm,if_false,smul_zero,add_zero]
lemma snb (y x v) (s:ℝ) : sn y x+s•(Pi.single la v:Cf 13)=sn (y+s•v) x := by
  funext j; /-> j : Fin 13  ⊢ (sn y x + s • Pi.single la v) j = sn (y + s • v) x j -/ refine Fin.lastCases ?_ (fun j=>?_) j <;> simp only [la,Pi.add_apply,Pi.smul_apply,sn1,sn2,Pi.single_apply,Fin.castSucc_ne_last,if_false,if_true,smul_zero,add_zero]
lemma sns (y x) (i j:Fin 12) : sn y x∘Equiv.swap i.castSucc j.castSucc=sn y (x∘Equiv.swap i j) := by
  funext k; refine Fin.lastCases ?_ (fun k=>?_) k
  --> k : Fin (12 + 1)
  --> ⊢ (sn y x ∘ ⇑(Equiv.swap i.castSucc j.castSucc)) (Fin.last 12) = sn y (x ∘ ⇑(Equiv.swap i j)) (Fin.last 12)
  · simp only [Function.comp,Equiv.swap_apply_of_ne_of_ne (Fin.castSucc_ne_last i).symm (Fin.castSucc_ne_last j).symm,sn2]
  --> k✝ : Fin (12 + 1);  k : Fin 12
  --> ⊢ (sn y x ∘ ⇑(Equiv.swap i.castSucc j.castSucc)) k.castSucc = sn y (x ∘ ⇑(Equiv.swap i j)) k.castSucc
  · simp only [Function.comp,(Fin.castSucc_injective 12).swap_apply,sn1]
lemma slice {f} (h:Test f) (y) : Test fun x=>f (sn y x) := by
  refine ⟨h.s.comp (contDiff_pi.2 fun j=>?_),.intro (IsCompact.image h.k (f:=fun (x:Cf 13) (i:Fin 12)=>x i.castSucc) (by fun_prop)) fun x q=>image_eq_zero_of_notMem_tsupport (f:=f) fun r=>q ⟨_,r,by simp⟩⟩
  --> j : Fin 13  ⊢ ContDiff ℝ ↑⊤ fun x => sn y x j
  refine Fin.lastCases ?_ (fun j=>?_) j <;> simp only [sn1,sn2] <;> fun_prop
lemma els {f:Cf 13→ℝ} (h:Test f) (y x) : el f Fin.castSucc (sn y x)=el (fun x=>f (sn y x)) id x := by
  simp only [el,T,line h,line (slice h y),sn1,id,←sna]
def lab : Fin 13→ℕ := ![0,0,0,0,0,0,1,1,1,1,1,1,2]
lemma lab1 : ∀ i j:Fin 12,lab i.castSucc=lab j.castSucc ↔ (i.val<6 ↔ j.val<6) := by decide
lemma lab2 : ∀ i j,i≠j→lab i=lab j→∃ k:Fin 12,k.castSucc=i := by decide
lemma var (F:Facts) {f} (h:Test f) (p:Pauli 6 f) : (Mo.groundEnergy-En)*(∫ x,f x^2)≤∫ x,el f id x := by
  by_cases z:f=fun _=>0
  --> z : f = fun x => 0
  · simp [z,el,T]
  --> z : ¬f = fun x => 0
  obtain ⟨x,hx⟩ := Function.ne_iff.1 z
  --> x : Fin 12 → Space;  hx : f x ≠ 0
  have q := h.pos hx
  --> q : 0 < ∫ (x : Fin 12 → Space), f x ^ 2
  have b : BddBelow (Mo.energy '' {f|Mo.IsState f}) := ⟨En-12*e1,by
    --> ⊢ En - 12 * e1 ∈ lowerBounds (Mo.energy '' {f | Mo.IsState f})
    rintro _ ⟨f,s,rfl⟩
    --> h : Test f✝;  p : Pauli 6 f✝;  z : ¬f✝ = fun x => 0;  hx : f✝ x ≠ 0
    --> q : 0 < ∫ (x : Fin 12 → Space), f✝ x ^ 2;  s : f ∈ {f | Mo.IsState f}  ⊢ En - 12 * e1 ≤ Mo.energy f
    rw [en12 (tst s),s.2.2.2]
    --> ⊢ En - 12 * e1 ≤ (∫ (x : Cf 12), el f id x) + En * 1
    have : 0≤∫ x,rep (fun i=>x (id i))*f x^2 := integral_nonneg fun x=>by unfold rep; /-> hx : f✝ x✝ ≠ 0  ⊢ 0 x ≤ (∑ i, ∑ j < i, ‖(fun i => x (id i)) i - (fun i => x (id i)) j‖⁻¹) * f x ^ 2 -/ positivity
    linarith [ell F s id Function.injective_id]⟩
  obtain ⟨c,hc⟩ : ∃ c:ℝ,c^2=(∫ x,f x^2)⁻¹ := ⟨_,Real.sq_sqrt (by positivity)⟩
  have s : Mo.IsState fun x=>c*f x := ⟨contDiff_const.mul h.s,h.k.mul_left,fun i j a b x=>by simp [p i j a b x],by simp [mul_pow,integral_const_mul,hc,q.ne']⟩
  have l : Mo.groundEnergy≤_ := csInf_le b ⟨_,s,rfl⟩
  --> l : Mo.groundEnergy ≤ Mo.energy fun x => c * f x
  have d := h.ds c 1
  --> d : ∀ (x v : Fin 12 → Space), (fderiv ℝ (fun x => c * f (1 • x)) x) v = c * 1 * (fderiv ℝ f (1 • x)) v
  simp only [one_smul,mul_one] at d
  --> d : ∀ (x v : Fin 12 → Space), (fderiv ℝ (fun x => c * f x) x) v = c * (fderiv ℝ f x) v
  have e (x) : el (fun x=>c*f x) id x=c^2*el f id x := by
    simp only [el,T,d,mul_pow,sum_sub_distrib,←sum_div,←mul_sum,←sum_mul]; /-> ⊢ (c ^ 2 * ∑ i, ∑ i_1, (fderiv ℝ f x) (Pi.single (id i) (ee i_1)) ^ 2) / 2 - (∑ i, W (x (id i))) * (c ^ 2 * f x ^ 2) + (rep fun i => x (id i)) * (c ^ 2 * f x ^ 2) = c ^ 2 * ((∑ i, ∑ i_1, (fderiv ℝ f x) (Pi.single (id i) (ee i_1)) ^ 2) / 2 - (∑ i, W (x (id i))) * f x ^ 2 + (rep fun i => x (id i)) * f x ^ 2) -/ ring
  rw [en12 (tst s),s.2.2.2] at l
  --> l : Mo.groundEnergy ≤ (∫ (x : Cf 12), el (fun x => c * f x) id x) + En * 1
  simp only [e,integral_const_mul,hc] at l
  --> l : Mo.groundEnergy ≤ ((∫ (x : Fin 12 → Space), f x ^ 2)⁻¹ * ∫ (a : Cf 12), el f id a) + En * 1
  rw [←le_div_iff₀ q,div_eq_inv_mul]; /-> ⊢ Mo.groundEnergy - En ≤ (∫ (x : Fin 12 → Space), f x ^ 2)⁻¹ * ∫ (x : Cf 12), el f id x -/ linarith
lemma low (F:Facts) (E:Mo.groundEnergy≤En) {f} (s:particles.IsState f) : Mo.groundEnergy-(12*t*e1+e2)≤particles.energy f := by
  have h := tst s
  --> h : Test f
  have ci := Fin.castSucc_injective 12
  --> ci : Function.Injective Fin.castSucc
  have v : (Mo.groundEnergy-En)*(∫ x,f x^2)≤∫ x,el f Fin.castSucc x := by
    have a := fub h.i
    --> a : Integrable (fun y => ∫ (x : Cf 12), f (sn y x) ^ 2) volume ∧ ∫ (x : Cf 13), f x ^ 2 = ∫ (y : Space) (x : Cf 12), f (sn y x) ^ 2
    have b := fub (iel h _ ci)
    --> b : Integrable (fun y => ∫ (x : Cf 12), el f Fin.castSucc (sn y x)) volume ∧ ∫ (x : Cf 13), el f Fin.castSucc x = ∫ (y : Space) (x : Cf 12), el f Fin.castSucc (sn y x)
    rw [a.2,b.2,←integral_const_mul]
    --> ⊢ ∫ (a : Space), (Mo.groundEnergy - En) * ∫ (x : Cf 12), f (sn a x) ^ 2 ≤ ∫ (y : Space) (x : Cf 12), el f Fin.castSucc (sn y x)
    refine integral_mono (a.1.const_mul _) b.1 fun y=>?_
    --> y : Space
    --> ⊢ (Mo.groundEnergy - En) * ∫ (x : Cf 12), f (sn y x) ^ 2 ≤ ∫ (x : Cf 12), el f Fin.castSucc (sn y x)
    simp only [els h]
    --> ⊢ (Mo.groundEnergy - En) * ∫ (x : Cf 12), f (sn y x) ^ 2 ≤ ∫ (x : Cf 12), el (fun x => f (sn y x)) id x
    refine var F (slice h y) fun i j a b x=>?_
    --> i j : Fin 12;  a : i ≠ j;  b : ↑i < 6 ↔ ↑j < 6;  x : Fin 12 → Space
    --> ⊢ f (sn y (x ∘ ⇑(Equiv.swap i j))) = -f (sn y x)
    simpa [sns] using s.2.2.1 _ _ (ci.ne a) ((lab1 i j).2 b) (sn y x)
  have co (j:Fin 12) := co2 (Fin.castSucc_ne_last j)
  --> co : ∀ (j : Fin 12), Co (fun x => x (Fin.last 12) - x j.castSucc) fun y => Pi.single (Fin.last 12) y
  obtain ⟨z,⟨z1,z2⟩,p⟩ := hardy F h la (fun (j:Fin 12) x=>x la-x j.castSucc) (fun _=>5) (by simp) co
  --> z : Cf 13 → ℝ
  --> p : ∀ᵐ (x : Cf 13), (∑ j, Z 5 * ‖x la - x j.castSucc‖⁻¹ - (∑ j, (hh 5 ‖x la - x j.castSucc‖ - g 5 ‖x la - x j.castSucc‖ ^ 2 / 2) + ‖∑ j, V 5 (x la - x j.castSucc)‖ ^ 2 / 2)) * f x ^ 2 ≤ T f la x + z x / 2
  --> z1 : Integrable z volume;  z2 : ∫ (x : Cf 13), z x = 0
  have a := iT h la
  --> a : Integrable (fun x => T f la x) volume
  have b := h.i
  --> b : Integrable (fun x => f x ^ 2) volume
  have c := iR h _ ci
  --> c : Integrable (fun x => (rep fun i => x i.castSucc) * f x ^ 2) volume
  have : ∫ x,U x*f x^2≤∫ x,T f la x+e2*f x^2+t*(rep (fun i=>x i.castSucc)*f x^2)+z x/2 := by
    apply integral_mono_ae (iU h) (by fun_prop)
    --> ⊢ (fun x => U x * f x ^ 2) ≤ᵐ[volume] fun x => …
    have d : ∀ᵐ x:Cf 13,∀ i j:Fin 12,i≠j→‖x j.castSucc-x i.castSucc‖≠0 := ae_all_iff.2 fun i=>ae_all_iff.2 fun j=>eventually_imp_distrib_left.2 fun q=>(co2 (ci.ne q)).ae 0
    filter_upwards [p,ae_all_iff.2 fun j=>(co j).ae 0,d] with x p q d
    --> x : Cf 13
    --> p : (∑ j, Z 5 * ‖x la - x j.castSucc‖⁻¹ - (∑ j, (hh 5 ‖x la - x j.castSucc‖ - g 5 ‖x la - x j.castSucc‖ ^ 2 / 2) + ‖∑ j, V 5 (x la - x j.castSucc)‖ ^ 2 / 2)) * f x ^ 2 ≤ T f la x + z x / 2
    --> q : ∀ (i : Fin 12), ‖x (Fin.last 12) - x i.castSucc‖ ≠ 0
    --> d : ∀ (i j : Fin 12), i ≠ j → ‖x j.castSucc - x i.castSucc‖ ≠ 0
    --> ⊢ U x * f x ^ 2 ≤ T f la x + e2 * f x ^ 2 + t * ((rep fun i => x i.castSucc) * f x ^ 2) + z x / 2
    have w := posi F (fun j=>x la-x j.castSucc) q (by simpa only [sub_sub_sub_cancel_left] using d)
    --> w : ∑ i, (hh 5 ‖x la - x i.castSucc‖ - g 5 ‖x la - x i.castSucc‖ ^ 2 / 2) + ‖∑ i, V 5 (x la - x i.castSucc)‖ ^ 2 / 2 ≤ e2 + t * rep fun j => x la - x j.castSucc
    have e : rep (fun j=>x la-x j.castSucc)=rep fun j=>x j.castSucc := by
      simp only [rep,sub_sub_sub_cancel_left]; /-> ⊢ ∑ x_1, ∑ x_2 < x_1, ‖x x_2.castSucc - x x_1.castSucc‖⁻¹ = ∑ x_1, ∑ x_2 < x_1, ‖x x_1.castSucc - x x_2.castSucc‖⁻¹ -/ simp only [norm_sub_rev]
    rw [e] at w
    --> w : … ≤ e2 + t * rep fun j => x j.castSucc
    simp only [show Z 5=1 by simp [Z],one_mul] at p
    --> p : (∑ x_1, ‖x la - x x_1.castSucc‖⁻¹ - …) * f x ^ 2 ≤ T f la x + z x / 2
    unfold U; /-> ⊢ (∑ j, ‖x la - x j.castSucc‖⁻¹) * f x ^ 2 ≤ … -/ linarith [mul_le_mul_of_nonneg_right w (sq_nonneg (f x))]
  rw [integral_add,integral_add,integral_add,integral_div,z2,integral_const_mul,integral_const_mul] at this
  any_goals fun_prop
  --> this : ∫ (x : Cf 13), U x * f x ^ 2 ≤ (((∫ (a : Cf 13), T f la a) + e2 * ∫ (a : Cf 13), f a ^ 2) + t * ∫ (a : Cf 13), (rep fun i => a i.castSucc) * f a ^ 2) + 0 / 2
  rw [en13 h]
  --> ⊢ … ≤ ((((∫ (x : Cf 13), el f Fin.castSucc x) + ∫ (x : Cf 13), T f la x) + ∫ (x : Fin 13 → Space), W (x la) * f x ^ 2) - ∫ (x : Cf 13), U x * f x ^ 2) + En * ∫ (x : Fin 13 → Space), f x ^ 2
  rw [s.2.2.2] at this v ⊢
  --> v : (Mo.groundEnergy - En) * 1 ≤ ∫ (x : Cf 13), el f Fin.castSucc x
  --> this : ∫ (x : Cf 13), U x * f x ^ 2 ≤ ((∫ (a : Cf 13), T f la a) + e2 * 1 + …) + 0 / 2
  --> ⊢ … ≤ … + En * 1
  have w : 0≤∫ x,W (x la)*f x^2 := integral_nonneg fun x=>mul_nonneg (W0 _) (sq_nonneg _)
  have t0 := F.1.1.le
  --> t0 : 0 ≤ t
  linarith [mul_le_mul_of_nonneg_left (ell F s _ ci) t0,mul_le_mul_of_nonneg_left E t0,mul_le_mul_of_nonneg_left v (show 0≤1-t by linarith [F.1.2])]
lemma exi : ∃ f:Cf 12→ℝ,Test f ∧ Pauli 6 f ∧ ∃ x,f x≠0 := by
  let p : Cf 12 := fun i=>(i.val:ℝ)•ee 0
  have pi : p.Injective := fun i j h=>by simpa [p,ee,Fin.val_inj] using congrArg (fun y:Space=>y 0) h
  have nb : ∀ᶠ x in nhds p,∀ σ:Equiv.Perm (Fin 12),σ≠1→x≠p∘σ := eventually_all.2 fun σ=>eventually_imp_distrib_left.2 fun h=>eventually_ne_nhds fun e=>h (Equiv.ext fun i=>(pi (congrFun e i)).symm)
  obtain ⟨f,a,k,s,_,o⟩ := exists_contDiff_tsupport_subset (n:=⊤) nb
  --> f : (Fin 12 → Space) → ℝ
  --> a : tsupport f ⊆ {x | (fun x => ∀ (σ : Equiv.Perm (Fin 12)), σ ≠ 1 → x ≠ p ∘ ⇑σ) x}
  --> k : HasCompactSupport f;  s : ContDiff ℝ (↑⊤) f;  left✝ : Set.range f ⊆ Set.Icc 0 1;  o : f p = 1
  clear pi nb; clear_value p
  generalize 12=N at *
  --> N : ℕ;  p : Cf N;  f : (Fin N → Space) → ℝ
  --> a : tsupport f ⊆ {x | (fun x => ∀ (σ : Equiv.Perm (Fin N)), σ ≠ 1 → x ≠ p ∘ ⇑σ) x}
  refine ⟨fun x=>∑ σ:Equiv.Perm (Fin N),((Equiv.Perm.sign σ:ℤ):ℝ)*f (x∘σ),⟨ContDiff.sum fun σ _=>contDiff_const.mul (s.comp (contDiff_pi.2 fun i=>contDiff_apply ℝ Space (σ i))),?_⟩,?_,p,?_⟩
  --> ⊢ HasCompactSupport fun x => ∑ σ, ↑↑(Equiv.Perm.sign σ) * f (x ∘ ⇑σ)
  · refine .intro (isCompact_iUnion fun σ:Equiv.Perm (Fin N)=>IsCompact.image k (f:=fun (x:Cf N) i=>x (σ.symm i)) (by fun_prop)) fun x q=>sum_eq_zero fun σ _=>?_
    --> x : Cf N;  q : x ∉ ⋃ i, (fun x i_1 => x ((Equiv.symm i) i_1)) '' tsupport f;  σ : Equiv.Perm (Fin N)
    --> x✝ : σ ∈ univ  ⊢ ↑↑(Equiv.Perm.sign σ) * f (x ∘ ⇑σ) = 0
    rw [image_eq_zero_of_notMem_tsupport (f:=f) (x:=x∘σ) fun r=>q (Set.mem_iUnion.2 ⟨σ,_,r,by simp⟩),mul_zero]
  --> ⊢ Pauli 6 fun x => ∑ σ, ↑↑(Equiv.Perm.sign σ) * f (x ∘ ⇑σ)
  · intro i j h _ x
    --> i j : Fin N;  h : i ≠ j;  a✝ : ↑i < 6 ↔ ↑j < 6;  x : Fin N → Space
    --> ⊢ (fun x => …) (x ∘ ⇑(Equiv.swap i j)) = -(fun x => ∑ σ, ↑↑(Equiv.Perm.sign σ) * f (x ∘ ⇑σ)) x
    dsimp only
    --> ⊢ ∑ σ, ↑↑(Equiv.Perm.sign σ) * f ((x ∘ ⇑(Equiv.swap i j)) ∘ ⇑σ) = -∑ σ, ↑↑(Equiv.Perm.sign σ) * f (x ∘ ⇑σ)
    rw [←sum_neg_distrib]
    --> ⊢ … = ∑ x_1, -(↑↑(Equiv.Perm.sign x_1) * f (x ∘ ⇑x_1))
    refine Fintype.sum_equiv (Equiv.mulLeft (Equiv.swap i j)) _ _ fun σ=>?_
    --> σ : Equiv.Perm (Fin N)
    --> ⊢ … = -(↑↑(Equiv.Perm.sign ((Equiv.mulLeft (Equiv.swap i j)) σ)) * f (x ∘ ⇑((Equiv.mulLeft (Equiv.swap i j)) σ)))
    simp [h,Function.comp_assoc]
  --> ⊢ (fun x => ∑ σ, ↑↑(Equiv.Perm.sign σ) * f (x ∘ ⇑σ)) p ≠ 0
  · dsimp only
    --> ⊢ ∑ σ, ↑↑(Equiv.Perm.sign σ) * f (p ∘ ⇑σ) ≠ 0
    rw [Fintype.sum_eq_single 1 fun σ h=>by rw [image_eq_zero_of_notMem_tsupport (f:=f) fun r=>a r σ h rfl,mul_zero]]
    --> ⊢ ↑↑(Equiv.Perm.sign 1) * f (p ∘ ⇑1) ≠ 0
    simp [o]
lemma small {ε:ℝ} (he:0<ε) : ∃ f,Mo.IsState f ∧ Mo.energy f≤En+ε := by
  obtain ⟨f,h,p,x,hx⟩ := exi
  --> f : Cf 12 → ℝ;  h : Test f;  p : Pauli 6 f;  x : Cf 12;  hx : f x ≠ 0
  obtain ⟨c,L,l,_,n,b⟩ := spread (h.pos hx) (integrable_finset_sum univ fun i _=>iT h i) (iR h id Function.injective_id) he
  --> c L : ℝ;  l : 0 < L;  left✝ : L < 1;  n : ∫ (x : Cf 12), (c * f (L • x)) ^ 2 = 1
  --> b : ∀ (g : Cf 12 → ℝ), Integrable g volume → (∀ (x : Cf 12), g x ≤ c ^ 2 * (L ^ 2 * ∑ i, T f i (L • x) + L * ((rep fun i => (L • x) (id i)) * f (L • x) ^ 2))) → ∫ (x : Cf 12), g x ≤ ε
  have s := h.sc c l.ne'
  --> s : Test fun x => c * f (L • x)
  refine ⟨_,⟨s.s,s.k,fun i j a b x=>?_,n⟩,?_⟩
  --> hx : f x✝ ≠ 0;  i j : Fin 12;  a : i ≠ j;  b : ↑i < 6 ↔ ↑j < 6;  x : Fin 12 → Space
  --> ⊢ (fun x => c * f (L • x)) (x ∘ ⇑(Equiv.swap i j)) = -(fun x => c * f (L • x)) x
  · exact (congrArg (c*·) (p i j a b (L•x))).trans (mul_neg _ _)
  --> ⊢ (Mo.energy fun x => c * f (L • x)) ≤ En + ε
  rw [en12 s,n,mul_one,add_comm]
  --> ⊢ En + ∫ (x : Cf 12), el (fun x => c * f (L • x)) id x ≤ En + ε
  refine add_le_add le_rfl (b _ (iel s id Function.injective_id) fun x=>?_)
  --> hx : f x✝ ≠ 0
  --> ⊢ el (fun x => c * f (L • x)) id x ≤ c ^ 2 * (L ^ 2 * ∑ i, T f i (L • x) + L * ((rep fun i => (L • x) (id i)) * f (L • x) ^ 2))
  have r : rep (fun i=>(L•x) (id i))=L⁻¹*rep fun i=>x (id i) := by
    simp only [rep,Pi.smul_apply,←smul_sub,norm_smul,Real.norm_of_nonneg l.le,mul_inv,mul_sum]
  rw [r,mul_assoc L⁻¹,mul_inv_cancel_left₀ l.ne']
  --> ⊢ el (fun x => c * f (L • x)) id x ≤ c ^ 2 * (L ^ 2 * ∑ i, T f i (L • x) + (rep fun i => x (id i)) * f (L • x) ^ 2)
  simp only [el,T,h.ds,mul_pow,sum_sub_distrib,←sum_div,←mul_sum,←sum_mul]
  --> ⊢ (c ^ 2 * L ^ 2 * ∑ i, ∑ i_1, (fderiv ℝ f (L • x)) (Pi.single (id i) (ee i_1)) ^ 2) / 2 - (∑ i, W (x (id i))) * (c ^ 2 * f (L • x) ^ 2) + (rep fun i => x (id i)) * (c ^ 2 * f (L • x) ^ 2) ≤ c ^ 2 * (L ^ 2 * ((∑ i, ∑ i_1, (fderiv ℝ f (L • x)) (Pi.single i (ee i_1)) ^ 2) / 2) + …)
  simp only [id]
  --> ⊢ (c ^ 2 * L ^ 2 * ∑ x_1, ∑ x_2, (fderiv ℝ f (L • x)) (Pi.single x_1 (ee x_2)) ^ 2) / 2 - (∑ x_1, W (x x_1)) * (c ^ 2 * f (L • x) ^ 2) + (rep fun i => x i) * (c ^ 2 * f (L • x) ^ 2) ≤ c ^ 2 * (… + (rep fun i => x i) * f (L • x) ^ 2)
  linarith [mul_nonneg (sum_nonneg (s:=univ) fun i _=>W0 (x i)) (sq_nonneg (c*f (L•x)))]
lemma jW {f:Space→ℝ} (h:Test f) : Integrable fun y=>W y*f y^2 := isum fun a _=>by
  --> ⊢ Integrable (fun x => Z ↑a * ‖x - pt ↑a‖⁻¹ * f x ^ 2) volume
  have c : Co (fun y=>y-pt a) id := ⟨by fun_prop,continuous_id,by intros; simp; /-> x✝ y✝ : Space  ⊢ x✝ + y✝ - pt ↑a = x✝ - pt ↑a + y✝ -/ abel⟩
  simpa only [mul_assoc] using (c.i h).const_mul (Z a)
lemma far {ε:ℝ} (he:0<ε) : ∃ f:Space→ℝ,Test f ∧ (∫ y,f y^2)=1 ∧ (∫ y,∑ k,fderiv ℝ f y (ee k)^2/2)+(∫ y,W y*f y^2)≤ε := by
  obtain ⟨M,hM⟩ := Finite.exists_le fun a:Fin 5=>‖pt a‖
  --> M : ℝ;  hM : ∀ (i : Fin 5), ‖pt ↑i‖ ≤ M
  obtain ⟨p,hp⟩ := NormedSpace.exists_lt_norm ℝ Space (2*M)
  --> p : Space;  hp : 2 * M < ‖p‖
  obtain ⟨f,a,k,s,_,o⟩ := exists_contDiff_tsupport_subset (n:=⊤) ((isOpen_lt continuous_const continuous_norm).mem_nhds hp)
  --> f : Space → ℝ;  a : tsupport f ⊆ {b | 2 * M < ‖b‖};  k : HasCompactSupport f;  s : ContDiff ℝ (↑⊤) f
  --> left✝ : Set.range f ⊆ Set.Icc 0 1;  o : f p = 1
  have h : Test f := ⟨s,k⟩
  have co : Co (fun y:Space=>y) id := ⟨continuous_id,continuous_id,fun _ _=>rfl⟩
  have j {f:Space→ℝ} (h:Test f) := integrable_finset_sum univ fun k _=>(h.j (ee k)).div_const 2
  --> j : ∀ {f : Space → ℝ}, Test f → Integrable (fun a => ∑ i, (fderiv ℝ f a) (ee i) ^ 2 / 2) volume
  obtain ⟨c,L,l,l1,n,b⟩ := spread (h.pos (x:=p) (by simp [o])) (j h) ((co.i h).const_mul (2*∑ a:Fin 5,Z a)) he
  --> c L : ℝ;  l : 0 < L;  l1 : L < 1;  n : ∫ (x : Space), (c * f (L • x)) ^ 2 = 1
  --> b : ∀ (g : Space → ℝ), Integrable g volume → (∀ (x : Space), g x ≤ c ^ 2 * (L ^ 2 * ∑ i, (fderiv ℝ f (L • x)) (ee i) ^ 2 / 2 + L * ((2 * ∑ a, Z ↑a) * (‖L • x‖⁻¹ * f (L • x) ^ 2)))) → ∫ (x : Space), g x ≤ ε
  have s := h.sc c l.ne'
  --> s : Test fun x => c * f (L • x)
  refine ⟨_,s,n,?_⟩
  --> ⊢ (∫ (y : Space), ∑ k, (fderiv ℝ (fun x => c * f (L • x)) y) (ee k) ^ 2 / 2) + ∫ (y : Space), W y * (c * f (L • y)) ^ 2 ≤ ε
  rw [←integral_add (j s) (jW s)]
  --> ⊢ ∫ (a : Space), ∑ i, (fderiv ℝ (fun x => c * f (L • x)) a) (ee i) ^ 2 / 2 + W a * (c * f (L • a)) ^ 2 ≤ ε
  refine b _ ((j s).add (jW s)) fun y=>?_
  --> y : Space
  --> ⊢ ∑ i, (fderiv ℝ (fun x => c * f (L • x)) y) (ee i) ^ 2 / 2 + W y * (c * f (L • y)) ^ 2 ≤ c ^ 2 * (L ^ 2 * ∑ i, (fderiv ℝ f (L • y)) (ee i) ^ 2 / 2 + L * ((2 * ∑ a, Z ↑a) * (‖L • y‖⁻¹ * f (L • y) ^ 2)))
  simp only [h.ds,mul_pow,←sum_div,←mul_sum]
  --> ⊢ (c ^ 2 * L ^ 2 * ∑ i, (fderiv ℝ f (L • y)) (ee i) ^ 2) / 2 + W y * (c ^ 2 * f (L • y) ^ 2) ≤ c ^ 2 * (L ^ 2 * ((∑ i, (fderiv ℝ f (L • y)) (ee i) ^ 2) / 2) + …)
  by_cases z:f (L•y)=0
  --> z : f (L • y) = 0
  · rw [z]; /-> ⊢ … + W y * (c ^ 2 * 0 ^ 2) ≤ c ^ 2 * (… + L * ((2 * ∑ a, Z ↑a) * (‖L • y‖⁻¹ * 0 ^ 2))) -/ linarith
  --> z : ¬f (L • y) = 0
  have q : 2*M<‖L•y‖ := a (subset_tsupport _ z)
  have w : W y≤(∑ a:Fin 5,Z a)*(2*L*‖L•y‖⁻¹) := by
    rw [sum_mul]; refine sum_le_sum fun a _=>mul_le_mul_of_nonneg_left ?_ (Zp _)
    --> a : Fin 5;  x✝ : a ∈ univ  ⊢ ‖y - pt ↑a‖⁻¹ ≤ 2 * L * ‖L • y‖⁻¹
    rw [norm_smul,Real.norm_of_nonneg l.le] at q ⊢
    --> q : 2 * M < L * ‖y‖  ⊢ ‖y - pt ↑a‖⁻¹ ≤ 2 * L * (L * ‖y‖)⁻¹
    have : 2*‖pt a‖<‖y‖ := by nlinarith [hM a,norm_nonneg y]
    rw [show 2*L*(L*‖y‖)⁻¹=(‖y‖/2)⁻¹ by field_simp]
    --> ⊢ ‖y - pt ↑a‖⁻¹ ≤ (‖y‖ / 2)⁻¹
    exact inv_anti₀ (by linarith [norm_nonneg (pt a)]) (by linarith [norm_sub_norm_le y (pt a)])
  linarith [mul_le_mul_of_nonneg_right w (sq_nonneg (c*f (L•y)))]
lemma addp {f} (s:Mo.IsState f) {ε:ℝ} (he:0<ε) : ∃ p,particles.IsState p ∧ particles.energy p≤Mo.energy f+ε := by
  obtain ⟨u,hu,n,b⟩ := far he
  --> u : Space → ℝ;  hu : Test u;  n : ∫ (y : Space), u y ^ 2 = 1
  --> b : (∫ (y : Space), ∑ k, (fderiv ℝ u y) (ee k) ^ 2 / 2) + ∫ (y : Space), W y * u y ^ 2 ≤ ε
  have h := tst s
  --> h : Test f
  let p := fun x:Cf 13=>u (x la)*f fun i=>x i.castSucc
  have e (y x) : p (sn y x)=u y*f x := by simp only [p,sn1,sn2]
  have su (x:Cf 13) : sn (x la) (fun i=>x i.castSucc)=x := Fin.snoc_init_self x
  have hp : Test p := by
    refine ⟨(hu.s.comp (by fun_prop)).mul (h.s.comp (by fun_prop)),.intro ((IsCompact.prod hu.k h.k).image (f:=fun q=>sn q.1 q.2) (by unfold sn; fun_prop)) fun x q=>?_⟩
    --> x : Cf 13;  q : x ∉ (fun q => sn q.1 q.2) '' tsupport u ×ˢ tsupport f  ⊢ p x = 0
    by_contra z
    --> z : ¬p x = 0  ⊢ False
    exact q ⟨(_,_),⟨subset_tsupport u (left_ne_zero_of_mul z),subset_tsupport f (right_ne_zero_of_mul z)⟩,su x⟩
  clear_value p
  have np : ∫ x,p x^2=1 := by rw [(fub hp.i).2]; /-> ⊢ ∫ (y : Space) (x : Cf 12), p (sn y x) ^ 2 = 1 -/ simp only [e,mul_pow,integral_const_mul,s.2.2.2,mul_one,n]
  refine ⟨p,⟨hp.s,hp.k,fun i j a b x=>?_,np⟩,?_⟩
  --> i j : Fin 13;  a : i ≠ j
  --> b : ![0, 0, 0, 0, 0, 0, 1, 1, 1, 1, 1, 1, 2] i = ![0, 0, 0, 0, 0, 0, 1, 1, 1, 1, 1, 1, 2] j
  --> x : Fin 13 → Space
  --> ⊢ p (x ∘ ⇑(Equiv.swap i j)) = if ![0, 0, 0, 0, 0, 0, 1, 1, 1, 1, 1, 1, 2] i ∈ [] then p x else -p x
  · obtain ⟨i,rfl⟩ := lab2 i j a b
    --> i : Fin 12;  a : i.castSucc ≠ j
    --> b : ![0, 0, 0, 0, 0, 0, 1, 1, 1, 1, 1, 1, 2] i.castSucc = ![0, 0, 0, 0, 0, 0, 1, 1, 1, 1, 1, 1, 2] j
    --> ⊢ p (x ∘ ⇑(Equiv.swap i.castSucc j)) = if … i.castSucc ∈ [] then p x else -p x
    obtain ⟨j,rfl⟩ := lab2 j _ a.symm b.symm
    --> j : Fin 12;  a : i.castSucc ≠ j.castSucc
    --> b : ![0, 0, 0, 0, 0, 0, 1, 1, 1, 1, 1, 1, 2] i.castSucc = ![0, 0, 0, 0, 0, 0, 1, 1, 1, 1, 1, 1, 2] j.castSucc
    --> ⊢ p (x ∘ ⇑(Equiv.swap i.castSucc j.castSucc)) = …
    rw [←su x,sns,e,e,s.2.2.1 i j (fun q=>a (by rw [q])) ((lab1 i j).1 b)]; /-> ⊢ (u (x la) * -f fun i => x i.castSucc) = if … then u (x la) * f fun i => x i.castSucc else -(u (x la) * f fun i => x i.castSucc) -/ simp
  --> ⊢ particles.energy p ≤ Mo.energy f + ε
  have u0 : 0≤∫ x,U x*p x^2 := integral_nonneg fun x=>by unfold U; /-> x : Cf 13  ⊢ 0 x ≤ (∑ j, ‖x la - x j.castSucc‖⁻¹) * p x ^ 2 -/ positivity
  have d := fun c=>h.ds c 1
  --> d : ∀ (c : ℝ) (x v : Fin 12 → Space), (fderiv ℝ (fun x => c * f (1 • x)) x) v = c * 1 * (fderiv ℝ f (1 • x)) v
  simp only [one_smul,mul_one] at d
  --> d : ∀ (c : ℝ) (x v : Fin 12 → Space), (fderiv ℝ (fun x => c * f x) x) v = c * (fderiv ℝ f x) v
  have e1 (y x) : el p Fin.castSucc (sn y x)=u y^2*el f id x := by
    rw [els hp]; simp only [e,el,T,d,mul_pow,sum_sub_distrib,←sum_div,←mul_sum,←sum_mul]; /-> ⊢ (u y ^ 2 * ∑ i, ∑ i_1, (fderiv ℝ f x) (Pi.single (id i) (ee i_1)) ^ 2) / 2 - (∑ i, W (x (id i))) * (u y ^ 2 * f x ^ 2) + (rep fun i => x (id i)) * (u y ^ 2 * f x ^ 2) = u y ^ 2 * ((∑ i, ∑ i_1, (fderiv ℝ f x) (Pi.single (id i) (ee i_1)) ^ 2) / 2 - (∑ i, W (x (id i))) * f x ^ 2 + (rep fun i => x (id i)) * f x ^ 2) -/ ring
  have e2 (y x) : T p la (sn y x)=(∑ k,fderiv ℝ u y (ee k)^2/2)*f x^2 := by
    simp only [T,line hp,line hu,snb,e,deriv_mul_const_field,Fin.sum_univ_three]; /-> ⊢ (deriv (fun y_1 => u (y + y_1 • ee 0)) 0 * f x) ^ 2 / 2 + (deriv (fun y_1 => u (y + y_1 • ee 1)) 0 * f x) ^ 2 / 2 + (deriv (fun y_1 => u (y + y_1 • ee 2)) 0 * f x) ^ 2 / 2 = (deriv (fun s => u (y + s • ee 0)) 0 ^ 2 / 2 + deriv (fun s => u (y + s • ee 1)) 0 ^ 2 / 2 + deriv (fun s => u (y + s • ee 2)) 0 ^ 2 / 2) * f x ^ 2 -/ ring
  rw [en13 hp,en12 h,np,(fub (iel hp _ (Fin.castSucc_injective _))).2,(fub (iT hp la)).2,(fub (iW hp la)).2]
  --> ⊢ ((((∫ (y : Space) (x : Cf 12), el p Fin.castSucc (sn y x)) + ∫ (y : Space) (x : Cf 12), T p la (sn y x)) + ∫ (y : Space) (x : Cf 12), W (sn y x la) * p (sn y x) ^ 2) - ∫ (x : Cf 13), U x * p x ^ 2) + En * 1 ≤ ((∫ (x : Cf 12), el f id x) + En * ∫ (x : Fin 12 → Space), f x ^ 2) + ε
  simp only [e1,e2,e,sn2,mul_pow,integral_const_mul,s.2.2.2,mul_one]
  --> ⊢ ((((∫ (y : Space), u y ^ 2 * ∫ (a : Cf 12), el f id a) + ∫ (y : Space), ∑ k, (fderiv ℝ u y) (ee k) ^ 2 / 2) + ∫ (y : Space), W y * u y ^ 2) - ∫ (x : Cf 13), U x * p x ^ 2) + En ≤ (∫ (a : Cf 12), el f id a) + En + ε
  rw [integral_mul_const,n]; /-> ⊢ ((((1 * ∫ (a : Cf 12), el f id a) + …) + ∫ (y : Space), W y * u y ^ 2) - ∫ (x : Cf 13), U x * p x ^ 2) + En ≤ (∫ (a : Cf 12), el f id a) + En + ε -/ linarith
lemma final (F:Facts) : 0≤quantity ∧ quantity≤12*t*e1+e2 := by
  have E : Mo.groundEnergy≤En := le_of_forall_pos_le_add fun ε he=>by
    --> ε : ℝ;  he : 0 < ε  ⊢ Mo.groundEnergy ≤ En + ε
    obtain ⟨f,s,b⟩ := small he
    --> f : (Fin 12 → Space) → ℝ;  s : Mo.IsState f;  b : Mo.energy f ≤ En + ε
    have := var F (tst s) s.2.2.1
    --> this : (Mo.groundEnergy - En) * ∫ (x : Fin 12 → Space), f x ^ 2 ≤ ∫ (x : Cf 12), el f id x
    rw [en12 (tst s)] at b; rw [s.2.2.2] at b this; /-> b : (∫ (x : Cf 12), el f id x) + En * 1 ≤ En + ε;  this : (Mo.groundEnergy - En) * 1 ≤ ∫ (x : Cf 12), el f id x -/ linarith
  obtain ⟨f,s,_⟩ := small one_pos
  --> f : (Fin 12 → Space) → ℝ;  s : Mo.IsState f;  right✝ : Mo.energy f ≤ En + 1
  obtain ⟨p,sp,_⟩ := addp s one_pos
  --> p : (Fin 13 → Space) → ℝ;  sp : particles.IsState p;  right✝ : particles.energy p ≤ Mo.energy f + 1
  have b : ∀ e∈particles.energy '' {f|particles.IsState f},Mo.groundEnergy-(12*t*e1+e2)≤e := by
    rintro _ ⟨f,s,rfl⟩; /-> s✝ : Mo.IsState f✝;  right✝¹ : Mo.energy f✝ ≤ En + 1;  right✝ : particles.energy p ≤ Mo.energy f✝ + 1;  f : (Fin 13 → Space) → ℝ;  s : f ∈ {f | particles.IsState f}  ⊢ Mo.groundEnergy - (12 * t * e1 + e2) ≤ particles.energy f -/ exact low F E s
  have l : _≤particles.groundEnergy := le_csInf ⟨_,p,sp,rfl⟩ b
  --> l : Mo.groundEnergy - (12 * t * e1 + e2) ≤ particles.groundEnergy
  refine ⟨sub_nonneg.2 (le_csInf ⟨_,f,s,rfl⟩ ?_),by unfold quantity; /-> ⊢ (molecule 12 6 nuclei).groundEnergy - particles.groundEnergy ≤ 12 * t * e1 + e2 -/ linarith⟩
  --> ⊢ ∀ b ∈ (molecule 12 6 nuclei).energy '' {ψ | (molecule 12 6 nuclei).IsState ψ}, particles.groundEnergy ≤ b
  rintro _ ⟨f,s,rfl⟩
  --> s✝ : Mo.IsState f✝;  right✝¹ : Mo.energy f✝ ≤ En + 1;  right✝ : particles.energy p ≤ Mo.energy f✝ + 1
  --> s : f ∈ {ψ | (molecule 12 6 nuclei).IsState ψ}
  --> ⊢ particles.groundEnergy ≤ (molecule 12 6 nuclei).energy f
  refine le_of_forall_pos_le_add fun ε he=>?_
  --> ε : ℝ;  he : 0 < ε  ⊢ particles.groundEnergy ≤ (molecule 12 6 nuclei).energy f + ε
  obtain ⟨p,sp,q⟩ := addp s he
  --> sp✝ : particles.IsState p✝;  right✝ : particles.energy p✝ ≤ Mo.energy f✝ + 1
  --> q : particles.energy p ≤ Mo.energy f + ε
  exact (csInf_le ⟨_,b⟩ ⟨p,sp,rfl⟩).trans q
end Numerics
theorem main : Facts → Claim (0.0) ∧ ¬Claim (30.4172) := by
  intro F
  --> F : Facts
  have h := Numerics.final F
  --> h : 0 ≤ quantity ∧ quantity ≤ 12 * Numerics.t * Numerics.e1 + Numerics.e2
  have t := F.1.2
  --> t : Numerics.t < 0.1402001
  unfold Numerics.e1 Numerics.e2 at h
  --> h : 0 ≤ quantity ∧ quantity ≤ 12 * Numerics.t * 10.46347 + 12.81332
  unfold Claim
  --> ⊢ 0.0 ≤ quantity ∧ ¬30.4172 ≤ quantity
  constructor <;> linarith [h.1,h.2]
```
